# The free energy of CrCl: bounds proved in Lean

## Problem

I want rigorous lower and upper bounds on the Helmholtz free energy of CrCl with its nuclei 4.228 bohr apart in a cavity, −T log Tr exp(−H/T), in hartree. The temperature T is 0.1 hartree, and the trace runs over all states of exactly 41 electrons, with all their spin states. A hard wall, on which the wave function vanishes, keeps the electrons inside a box about the origin, where |x|, |y| and |z| are below 2.9, 4.1 and 4.8 bohr. Otherwise the Hamiltonian is the nonrelativistic Coulomb one, with fixed point nuclei, and the energy includes their repulsion. The Lean file below gives their positions in bohr.

## Result

The exact value is between -1587.858 and -1500.4147. The bounds differ by 5.5% of the size of the lower one.

## The claim in Lean 4

```lean
import Mathlib

open MeasureTheory

abbrev Space := EuclideanSpace ℝ (Fin 3)

/-- `N` quantum particles: their masses, their potential energy, and a condition on their wave function. -/
structure Particles (N : ℕ) where
  mass : Fin N → ℝ
  potential : (Fin N → Space) → ℝ
  Allowed : ((Fin N → Space) → ℝ) → Prop

def Particles.IsState {N : ℕ} (S : Particles N) (ψ : (Fin N → Space) → ℝ) : Prop :=
  ContDiff ℝ (⊤ : ℕ∞) ψ ∧ HasCompactSupport ψ ∧ S.Allowed ψ ∧ ∫ x, ψ x ^ 2 = 1

noncomputable def kinetic {N : ℕ} (mass : Fin N → ℝ) (ψ : (Fin N → Space) → ℝ)
    (x : Fin N → Space) : ℝ :=
  ∑ i, ∑ k, fderiv ℝ ψ x (Pi.single i (EuclideanSpace.single k 1)) ^ 2 / (2 * mass i)

noncomputable def Particles.energy {N : ℕ} (S : Particles N) (ψ : (Fin N → Space) → ℝ) : ℝ :=
  ∫ x, (kinetic S.mass ψ x + S.potential x * ψ x ^ 2)

noncomputable def Particles.groundEnergy {N : ℕ} (S : Particles N) : ℝ :=
  sInf (S.energy '' {ψ | S.IsState ψ})

/-- The Pauli principle for electrons, of which the first `up` have spin up and the rest spin down. -/
def Pauli {N : ℕ} (up : ℕ) (ψ : (Fin N → Space) → ℝ) : Prop :=
  ∀ i j : Fin N, i ≠ j → (i.val < up ↔ j.val < up) → ∀ x, ψ (x ∘ Equiv.swap i j) = -ψ x

/-- The Coulomb energy of electrons at `x`, among nuclei given as (charge, position). -/
noncomputable def coulomb {N : ℕ} (nuclei : List (ℝ × Space)) (x : Fin N → Space) : ℝ :=
  ∑ i, ((∑ j ∈ Finset.Iio i, 1 / ‖x i - x j‖) - (nuclei.map fun n => n.1 / ‖x i - n.2‖).sum)

/-- The Coulomb repulsion of the nuclei, with each pair counted once. -/
noncomputable def nuclearRepulsion : List (ℝ × Space) → ℝ
  | [] => 0
  | n :: rest => (rest.map fun m => n.1 * m.1 / ‖n.2 - m.2‖).sum + nuclearRepulsion rest

/-- `N` electrons, `up` of them with spin up, among fixed nuclei. -/
noncomputable def molecule (N up : ℕ) (nuclei : List (ℝ × Space)) : Particles N where
  mass _ := 1
  potential x := coulomb nuclei x + nuclearRepulsion nuclei
  Allowed := Pauli up

/-- The same particles, with a further condition on their wave function. -/
def Particles.restrict {N : ℕ} (S : Particles N) (P : ((Fin N → Space) → ℝ) → Prop) : Particles N :=
  { S with Allowed := fun ψ => S.Allowed ψ ∧ P ψ }

/-- The same particles, with `V` added to their potential energy. -/
def Particles.perturb {N : ℕ} (S : Particles N) (V : (Fin N → Space) → ℝ) : Particles N :=
  { S with potential := fun x => S.potential x + V x }

/-- The energy levels, by the min-max principle. They are counted from 0, with multiplicity. -/
noncomputable def Particles.level {N : ℕ} (S : Particles N) (k : ℕ) : ℝ :=
  sInf {E | ∃ ψ : Fin (k + 1) → (Fin N → Space) → ℝ, ∀ c : Fin (k + 1) → ℝ, ∑ a, c a ^ 2 = 1 →
    S.IsState (∑ a, c a • ψ a) ∧ S.energy (∑ a, c a • ψ a) ≤ E}

noncomputable def mean {N : ℕ} (f ψ : (Fin N → Space) → ℝ) : ℝ :=
  ∫ x, f x * ψ x ^ 2

/-- The value of `A` in the ground state, or its least value if there are several: the lower limit of
`A ψ` as the energy of `ψ` tends to the lowest. -/
noncomputable def Particles.groundValue {N : ℕ} (S : Particles N) (A : ((Fin N → Space) → ℝ) → ℝ) : ℝ :=
  sSup {a | ∃ ε > 0, ∀ ψ, S.IsState ψ → S.energy ψ ≤ S.groundEnergy + ε → a ≤ A ψ}

/-- The same particles, kept inside `region` by a hard wall. -/
def Particles.confine {N : ℕ} (S : Particles N) (region : Set Space) : Particles N :=
  S.restrict fun ψ => ∀ x, ψ x ≠ 0 → ∀ i, x i ∈ region

/-- The trace of exp(-H / T), as a supremum over finite orthonormal families of states. -/
noncomputable def Particles.partitionFunction {N : ℕ} (S : Particles N) (T : ℝ) : ℝ :=
  sSup {Z | ∃ (n : ℕ) (ψ : Fin n → (Fin N → Space) → ℝ), (∀ a, S.IsState (ψ a)) ∧
    (∀ a b, a ≠ b → ∫ x, ψ a x * ψ b x = 0) ∧ Z = ∑ a, Real.exp (-S.energy (ψ a) / T)}

noncomputable def nuclei : List (ℝ × Space) :=
  [(24, !₂[0, 0, -1.753]), (17, !₂[0, 0, 2.475])]

def region : Set Space :=
  {r | |r 0| < 2.9 ∧ |r 1| < 4.1 ∧ |r 2| < 4.8}

noncomputable def quantity : ℝ :=
  -0.1 * Real.log (∑ up ∈ Finset.range 42,
    ((molecule 41 up nuclei).confine region).partitionFunction 0.1)

def Claim (bound : ℝ) : Prop :=
  bound ≤ quantity
```

## Numerical facts

These assertions were checked in ball arithmetic. The proof assumes them, as the proposition `Facts` about exact real numbers, with their definitions in the namespace `Numerics`. A body of `...` stands for an array in the certificate.

```python
def mb(i: Nat, j: Nat) -> Real: ...
def mc(i: Nat, j: Nat, k: Nat) -> Real: ...
def W(i: Nat, j: Nat) -> Real: ...
def Ec() -> Real: ...
def k0() -> Nat: ...
def ev(i: Nat) -> Real: ...
def sel(i: Nat, j: Nat, k: Nat) -> Nat: ...
def nc() -> Nat: ...
def cA(i: Nat) -> Nat: ...
def cl(i: Nat) -> Nat: ...
def ck(i: Nat) -> Real: ...
def cE(i: Nat) -> Real: ...
def cn(i: Nat) -> Nat: ...
def yl(i: Nat, j: Nat) -> Real: ...
def pa(i: Nat, j: Nat) -> Real: ...
def pb(i: Nat, j: Nat) -> Real: ...
def pc(i: Nat, j: Nat) -> Real: ...
def U0(i: Nat, j: Nat, k: Nat) -> Real: ...
def bi(i: Nat, j: Nat) -> Nat: ...
def X0(i: Nat, j: Nat) -> Real: ...
def ks(i: Nat) -> Real: ...
def kw(i: Nat) -> Real: ...
def jp(i: Nat, j: Nat) -> Nat: ...
def ye(i: Nat) -> Real: ...
def yr(c: Nat, i: Nat) -> Real:
    return ye(c) if i==63999 else yl(c,i+1)-jp(c,i)
def SK(r: Real) -> Real:
    return sum(kw(j)*exp(-ks(j)*r**2) for j in range(42))
def rg(i: Nat) -> Real:
    return 0.0000002*exp(real(i)/50000)
assert all(0<ks(j) and 0<kw(j) for j in range(42))
assert rg(0)*SK(0)<=1 and 14<rg(904000)
assert all(rg(i+1)*SK(rg(i))<=1 and 1<=1.0002*rg(i)*SK(rg(i+1))+0.0000002/rg(i+1) for i in range(904000))
def ZZ(a: Nat) -> Real:
    return 24 if a==0 else 17
def ov(a: Real, b: Real, r: Real) -> Real:
    return sqrt(pi/(a+b))**3*exp(-(a*b/(a+b))*r**2)
def nn(j: Nat) -> Real:
    return ov(2*ks(j),2*ks(j),0)
def ph(a: Nat, j: Nat, r: Real) -> Real:
    return sum(mc(a,j,k)*ov(2*ks(j),mb(j,k),r) for k in range(14))/nn(j)
def hub(p: Real) -> Real:
    return min(p,1)*(p-min(p,1)/2)
@table(2,20,64000)
def pf(a: Nat, j: Nat, i: Nat) -> Real:
    return ph(a,j,(real(i)+1)*0.00003303125)
@table(2,20,2200)
def pg(a: Nat, j: Nat, i: Nat) -> Real:
    return ph(a,j,(real(i)+1)*0.004228)
def cc(j: Nat) -> Real:
    return sum(sum(sum(sum(mc(a,j,k)*mc(b,j,l)*ov(mb(j,k),mb(j,l),0 if a==b else 4.228) for l in range(14)) for b in range(2)) for k in range(14)) for a in range(2))/nn(j)
assert all(all(0<mb(j,k) and all(0<=mc(a,j,k) for a in range(2)) for k in range(14)) for j in range(20))
assert all(all(all(k<500 or k+i//128<998 or 1001+i//128<k or W(a,i)+ZZ(1-a)/(real(k)*0.004228)<=sum(kw(j)*hub(pf(a,j,i)+pg(1-a,j,k)) for j in range(20)) for k in range(2200)) for i in range(64000)) for a in range(2))
assert all(all(i<500 or k<500 or Ec()+24/(real(i)*0.004228)+17/(real(k)*0.004228)<=sum(kw(j)*hub(pg(0,j,i)+pg(1,j,k)) for j in range(20)) for k in range(2200)) for i in range(2200))
def ric(c: Nat, r: Real, y: Real, d: Real) -> Real:
    return ck(c)*(y+r*d+y**2-real(cl(c))*(real(cl(c))+1))+ZZ(cA(c))*r
def rr(i: Nat) -> Real:
    return real(i)*0.00003303125
assert all(yl(c,64000)==0 and sum((1 if yr(c,i)<yl(c,i+1) else 0) for i in range(64000))<=cn(c) and all(ric(c,rr(i),yl(c,i),(yr(c,i)-yl(c,i))/0.00003303125)+0.00003303125**2*abs(W(cA(c),i)-cE(c))<=rr(i)**2*(W(cA(c),i)-cE(c)) and ric(c,rr(i+1),yr(c,i),(yr(c,i)-yl(c,i))/0.00003303125)+0.00003303125**2*abs(W(cA(c),i)-cE(c))<=rr(i+1)**2*(W(cA(c),i)-cE(c)) for i in range(64000)) for c in range(nc()))
assert all(-999<=ev(k) and ev(k)<=Ec() and sum(cn(sel(k,a,0))+3*cn(sel(k,a,1))+5*cn(sel(k,a,2)) for a in range(2))<=k and all(cn(sel(k,a,3))==0 and all(sel(k,a,l)<nc() and cA(sel(k,a,l))==a and cl(sel(k,a,l))==l and ck(sel(k,a,l))==(0.5 if k<k0() else 0.375) and ev(k)<=cE(sel(k,a,l)) for l in range(4)) for a in range(2)) for k in range(k0()+1))
def LL(d: Nat) -> Real:
    return 2.9 if d==0 else (4.1 if d==1 else 4.8)
def cen(a: Nat, d: Nat) -> Real:
    return (-1.753 if a==0 else 2.475) if d==2 else 0
def nP(d: Nat) -> Nat:
    return 55 if d==2 else 31
def nF(d: Nat) -> Nat:
    return 36 if d==2 else 19
def ga(a: Real, b: Real, c: Real, x: Real) -> Real:
    return exp(-a*x**2+b*x+c)
def pr(d: Nat, p: Nat, x: Real) -> Real:
    return ga(pa(d,p),pb(d,p),pc(d,p),x)
def raw(d: Nat, m: Nat, x: Real) -> Real:
    return sum(U0(d,m,p)*pr(d,p,x) for p in range(nP(d)))
def dt(d: Nat) -> Real:
    return pr(d,0,LL(d))*pr(d,1,-LL(d))-pr(d,1,LL(d))*pr(d,0,-LL(d))
@table(3,36,55)
def UU(d: Nat, m: Nat, p: Nat) -> Real:
    return U0(d,m,p)+((raw(d,m,-LL(d))*pr(d,1,LL(d))-raw(d,m,LL(d))*pr(d,1,-LL(d)))/dt(d) if p==0 else 0)+((raw(d,m,LL(d))*pr(d,0,-LL(d))-raw(d,m,-LL(d))*pr(d,0,LL(d)))/dt(d) if p==1 else 0)
assert all(0<dt(d) and all(0<pa(d,p) for p in range(nP(d))) and all(bi(d,p)<nF(d) for p in range(96)) for d in range(3))
def an(a: Real, b: Real, c: Real, x: Real) -> Real:
    return exp(c+b**2/(4*a))*sqrt(pi)/(2*sqrt(a))*erf(sqrt(a)*(x-b/(2*a)))
def ak(a: Real, b: Real, c: Real, u: Real, v: Real, w: Real, x: Real) -> Real:
    return (w+(v+u*b/(2*a))*b/(2*a)+u/(2*a))*an(a,b,c,x)-(u*x+v+u*b/(2*a))/(2*a)*ga(a,b,c,x)
def aV(d: Nat, p: Nat, q: Nat, s: Real, z: Real, x: Real) -> Real:
    return an(pa(d,p)+pa(d,q)+s,pb(d,p)+pb(d,q)+2*s*z,pc(d,p)+pc(d,q)-s*z**2,x)
def aK(d: Nat, p: Nat, q: Nat, x: Real) -> Real:
    return ak(pa(d,p)+pa(d,q),pb(d,p)+pb(d,q),pc(d,p)+pc(d,q),4*pa(d,p)*pa(d,q),-2*(pa(d,p)*pb(d,q)+pa(d,q)*pb(d,p)),pb(d,p)*pb(d,q),x)
@table(3,55,55)
def Sp(d: Nat, p: Nat, q: Nat) -> Real:
    return aV(d,p,q,0,0,LL(d))-aV(d,p,q,0,0,-LL(d))
@table(3,36,36)
def Sf(d: Nat, m: Nat, n: Nat) -> Real:
    return sum(UU(d,m,p)*sum(UU(d,n,q)*Sp(d,p,q) for q in range(nP(d))) for p in range(nP(d)))
@table(3,55,55)
def Kp(d: Nat, p: Nat, q: Nat) -> Real:
    return aK(d,p,q,LL(d))-aK(d,p,q,-LL(d))
@table(3,36,36)
def Kf(d: Nat, m: Nat, n: Nat) -> Real:
    return sum(UU(d,m,p)*sum(UU(d,n,q)*Kp(d,p,q) for q in range(nP(d))) for p in range(nP(d)))
@table(2,42,3,55,55)
def Vp(a: Nat, j: Nat, d: Nat, p: Nat, q: Nat) -> Real:
    return aV(d,p,q,ks(j),cen(a,d),LL(d))-aV(d,p,q,ks(j),cen(a,d),-LL(d))
@table(2,42,3,36,36)
def Vf(a: Nat, j: Nat, d: Nat, m: Nat, n: Nat) -> Real:
    return sum(UU(d,m,p)*sum(UU(d,n,q)*Vp(a,j,d,p,q) for q in range(nP(d))) for p in range(nP(d)))
@table(96,96)
def SS(p: Nat, q: Nat) -> Real:
    return prod(Sf(d,bi(d,p),bi(d,q)) for d in range(3))
@table(3,96,96)
def KK(e: Nat, p: Nat, q: Nat) -> Real:
    return prod((Kf(d,bi(d,p),bi(d,q)) if d==e else Sf(d,bi(d,p),bi(d,q))) for d in range(3))
@table(96,96)
def VV(p: Nat, q: Nat) -> Real:
    return sum(sum(ZZ(a)*kw(j)*prod(Vf(a,j,d,bi(d,p),bi(d,q)) for d in range(3)) for j in range(42)) for a in range(2))
@table(21,96)
def GS(a: Nat, r: Nat) -> Real:
    return X0(a,r)-sum((sum(X0(a,p)*sum(GS(b,q)*SS(p,q) for q in range(96)) for p in range(96))/sum(GS(b,p)*sum(GS(b,q)*SS(p,q) for q in range(96)) for p in range(96))*GS(b,r) if b<a else 0) for b in range(a))
@table(21)
def GN(a: Nat) -> Real:
    return sum(GS(a,p)*sum(GS(a,q)*SS(p,q) for q in range(96)) for p in range(96))
assert all(0<GN(a) for a in range(21))
@table(21,96)
def CC(a: Nat, p: Nat) -> Real:
    return GS(a,p)/sqrt(GN(a))
def g2(s: Real, a: Real, b: Real, c: Real, u: Real, v: Real, w: Real) -> Real:
    return pi/sqrt(a*u+s*(a+u))*exp(c+w+((u+s)*b**2+2*s*b*v+(a+s)*v**2)/(4*(a*u+s*(a+u))))
def Ep(d: Nat, j: Nat, p: Nat, q: Nat, r: Nat, s: Nat) -> Real:
    return g2(ks(j),pa(d,p)+pa(d,q),pb(d,p)+pb(d,q),pc(d,p)+pc(d,q),pa(d,r)+pa(d,s),pb(d,r)+pb(d,s),pc(d,r)+pc(d,s))
@table(2,96,96)
def DM(t: Nat, p: Nat, q: Nat) -> Real:
    return sum(CC(a,p)*CC(a,q) for a in range(21-t))
def GM(p: Nat, q: Nat, r: Nat, s: Nat) -> Real:
    return ((DM(0,p,q)+DM(1,p,q))*(DM(0,r,s)+DM(1,r,s))-DM(0,p,r)*DM(0,q,s)-DM(1,p,r)*DM(1,q,s))
def GM1(p: Nat, q: Nat, r: Nat, s: Nat) -> Real:
    return GM(p,q,r,s)+(GM(p,q,s,r) if s<r else 0)
@table(96,96,96,96)
def GM2(p: Nat, q: Nat, r: Nat, s: Nat) -> Real:
    return GM1(p,q,r,s)+(GM1(q,p,r,s) if q<p else 0)
def Rep(j: Nat) -> Real:
    @table(31,31,31,31)
    def A0(p: Nat, q: Nat, r: Nat, s: Nat) -> Real:
        return (Ep(0,j,p,q,r,s)) if q<=p else 0
    @table(31,31,31,19)
    def B0(p: Nat, q: Nat, r: Nat, e: Nat) -> Real:
        return (sum((0 if 1<s and U0(0,e,s)==0 else UU(0,e,s)*A0(p,q,r,s)) for s in range(nP(0)))) if q<=p else 0
    @table(31,31,19,19)
    def C0(p: Nat, q: Nat, c: Nat, e: Nat) -> Real:
        return (sum((0 if 1<r and U0(0,c,r)==0 else UU(0,c,r)*B0(p,q,r,e)) for r in range(nP(0)))) if q<=p else 0
    @table(31,19,19,19)
    def D0(p: Nat, b: Nat, c: Nat, e: Nat) -> Real:
        return sum((0 if 1<q and U0(0,b,q)==0 else UU(0,b,q)*(C0(p,q,c,e) if q<=p else C0(q,p,c,e))) for q in range(nP(0)))
    @table(19,19,19,19)
    def E0(a: Nat, b: Nat, c: Nat, e: Nat) -> Real:
        return sum((0 if 1<p and U0(0,a,p)==0 else UU(0,a,p)*D0(p,b,c,e)) for p in range(nP(0)))
    @table(31,31,31,31)
    def A1(p: Nat, q: Nat, r: Nat, s: Nat) -> Real:
        return (Ep(1,j,p,q,r,s)) if q<=p else 0
    @table(31,31,31,19)
    def B1(p: Nat, q: Nat, r: Nat, e: Nat) -> Real:
        return (sum((0 if 1<s and U0(1,e,s)==0 else UU(1,e,s)*A1(p,q,r,s)) for s in range(nP(1)))) if q<=p else 0
    @table(31,31,19,19)
    def C1(p: Nat, q: Nat, c: Nat, e: Nat) -> Real:
        return (sum((0 if 1<r and U0(1,c,r)==0 else UU(1,c,r)*B1(p,q,r,e)) for r in range(nP(1)))) if q<=p else 0
    @table(31,19,19,19)
    def D1(p: Nat, b: Nat, c: Nat, e: Nat) -> Real:
        return sum((0 if 1<q and U0(1,b,q)==0 else UU(1,b,q)*(C1(p,q,c,e) if q<=p else C1(q,p,c,e))) for q in range(nP(1)))
    @table(19,19,19,19)
    def E1(a: Nat, b: Nat, c: Nat, e: Nat) -> Real:
        return sum((0 if 1<p and U0(1,a,p)==0 else UU(1,a,p)*D1(p,b,c,e)) for p in range(nP(1)))
    @table(55,55,55,55)
    def A2(p: Nat, q: Nat, r: Nat, s: Nat) -> Real:
        return (Ep(2,j,p,q,r,s)) if q<=p else 0
    @table(55,55,55,36)
    def B2(p: Nat, q: Nat, r: Nat, e: Nat) -> Real:
        return (sum((0 if 1<s and U0(2,e,s)==0 else UU(2,e,s)*A2(p,q,r,s)) for s in range(nP(2)))) if q<=p else 0
    @table(55,55,36,36)
    def C2(p: Nat, q: Nat, c: Nat, e: Nat) -> Real:
        return (sum((0 if 1<r and U0(2,c,r)==0 else UU(2,c,r)*B2(p,q,r,e)) for r in range(nP(2)))) if q<=p else 0
    @table(55,36,36,36)
    def D2(p: Nat, b: Nat, c: Nat, e: Nat) -> Real:
        return sum((0 if 1<q and U0(2,b,q)==0 else UU(2,b,q)*(C2(p,q,c,e) if q<=p else C2(q,p,c,e))) for q in range(nP(2)))
    @table(36,36,36,36)
    def E2(a: Nat, b: Nat, c: Nat, e: Nat) -> Real:
        return sum((0 if 1<p and U0(2,a,p)==0 else UU(2,a,p)*D2(p,b,c,e)) for p in range(nP(2)))
    return sum(sum(sum(sum(GM2(p,q,r,s)*(E0(bi(0,p),bi(0,q),bi(0,r),bi(0,s))*E1(bi(1,p),bi(1,q),bi(1,r),bi(1,s))*E2(bi(2,p),bi(2,q),bi(2,r),bi(2,s))) for s in range(r+1)) for r in range(96)) for q in range(p+1)) for p in range(96))
mu = -1.0464
assert exp(-0.8)<=0.45 and exp(1.21)<=3.36
assert -1587.858<=show(408/4.228-sum(kw(j)*cc(j) for j in range(20))/2+41*mu-0.005-0.1*log(42)-0.2*(sum(log(1+exp(10*(mu-ev(k)))) for k in range(k0()))+135*exp(10*(mu-ev(k0())))))
assert show(0.50004*sum(sum(sum(CC(i%21,p)*sum(CC(i%21,q)*KK(e,p,q) for q in range(96)) for p in range(96)) for i in range(41)) for e in range(3))-sum(sum(CC(i%21,p)*sum(CC(i%21,q)*VV(p,q) for q in range(96)) for p in range(96)) for i in range(41))+0.5001*sum(kw(j)*Rep(j) for j in range(42))+408/4.228)<-1500.4147
assert Ec()<=0
```

The certificate's arrays, by value or by size: mb: 20 × 14; mc: 2 × 20 × 14; W: 2 × 64000; Ec = -0.680182675746008; k0 = 32; ev: 33; sel: 33 × 2 × 4; nc = 27; cA = [0, 0, 0, 0, 1, 1, 1, 1, 0, 0, 0, 0, 1, 1, 1, 1, 0, 1, 0, 0, 1, 1, 0, 0, 1, 1, 0]; cl = [0, 1, 2, 3, 0, 1, 2, 3, 0, 1, 2, 3, 0, 1, 2, 3, 0, 0, 0, 1, 0, 1, 0, 1, 0, 1, 2]; ck: 27; cE: 27; cn = [4, 3, 1, 0, 3, 2, 1, 0, 0, 0, 0, 0, 0, 0, 0, 0, 1, 1, 2, 1, 2, 1, 3, 2, 3, 2, 1]; yl: 27 × 64001; pa: 3 × 64; pb: 3 × 64; pc: 3 × 64; U0: 3 × 40 × 64; bi: 3 × 96; X0: 21 × 96; ks: 42; kw: 42; jp: 27 × 64000; ye: 27.

The calls to `show` printed:

```text
[-1587.856665326437517776982 +/- 2.83e-22]
[-1500.414764217601966951001 +/- 2.08e-22]
```

## Proof

Comments that start with `-->` or `/->` are Lean's own output: what is new in the first goal and its hypotheses before the next tactic, apart from very long entries. In them, … is a subterm that hasn't changed since that goal or hypothesis was last shown.

```lean
open MeasureTheory Finset Numerics Function set_option maxHeartbeats 1000000 noncomputable section
abbrev Sm {E} [NormedAddCommGroup E] [NormedSpace ℝ E] (f : E → ℝ) := ContDiff ℝ (⊤:ℕ∞) f
section Abs
variable {V : Type} [AddCommGroup V] [Module ℝ V]
def mkB (b : V → V → ℝ) (s : ∀ u v, b u v = b v u) (a : ∀ u v w, b (u+v) w = b u w+b v w)
  (m : ∀ (c:ℝ) u v, b (c•u) v = c*b u v) : V →ₗ[ℝ] V →ₗ[ℝ] ℝ :=
 LinearMap.mk₂ ℝ b a m (fun u v w => by rw [s,a,s v,s w]) (fun c u v => by rw [s,m,s v];rfl)
def Cod (n : ℕ) (P : V → Prop) := ∃ (ι:Type) (_:Fintype ι) (l : ι → V →ₗ[ℝ] ℝ), Fintype.card ι ≤ n ∧ ∀ u, (∀ i, l i u=0) → P u
lemma Cod.mono {n m} {P Q : V → Prop} (h : Cod n P) (k : n ≤ m) (g : ∀ u, P u → Q u) : Cod m Q := by
  obtain ⟨i,j,l,a,b⟩ := h
  --> i : Type;  j : Fintype i;  l : i → V →ₗ[ℝ] ℝ;  a : Fintype.card i ≤ n
  --> b : ∀ (u : V), (∀ (i : i), (l i) u = 0) → P u
  exact ⟨i,j,l,a.trans k,fun u h => g u (b u h)⟩
lemma Cod.and {n m} {P Q : V → Prop} (h : Cod n P) (g : Cod m Q) : Cod (n+m) fun u => P u ∧ Q u := by
  obtain ⟨i,j,l,a,b⟩ := h
  --> i : Type;  j : Fintype i;  l : i → V →ₗ[ℝ] ℝ;  a : Fintype.card i ≤ n
  --> b : ∀ (u : V), (∀ (i : i), (l i) u = 0) → P u
  obtain ⟨i',j',l',a',b'⟩ := g
  --> i' : Type;  j' : Fintype i';  l' : i' → V →ₗ[ℝ] ℝ;  a' : Fintype.card i' ≤ m
  --> b' : ∀ (u : V), (∀ (i : i'), (l' i) u = 0) → Q u
  exact ⟨i⊕i',inferInstance,Sum.elim l l',by simp;omega,fun u h => ⟨b u fun i => h (.inl i),b' u fun i => h (.inr i)⟩⟩
variable (I Q : V →ₗ[ℝ] V →ₗ[ℝ] ℝ) (sI : ∀ u v, I u v=I v u) (sQ : ∀ u v, Q u v=Q v u)
  (pI : ∀ u, 0≤I u u) (pQ : ∀ u, 0≤Q u u)
include sI sQ pI pQ
lemma triang {α : Type} (m : α → V) (lam : α → ℝ) (deg : α → ℕ)
  (h : ∀ a, ∃ r ∈ Submodule.span ℝ (m '' {b | deg b<deg a ∧ lam b<lam a}), ∀ g, Q g (m a)=lam a*I g (m a)-I g r)
  (E : ℝ) (hE : 0<E) (f : V) (hf : ∀ a, lam a<E → I f (m a)=0) :
  ∀ p ∈ Submodule.span ℝ (Set.range m), E*(2*I f p-I p p) ≤ Q f f := by
  classical
  let G (l:ℝ) : Submodule ℝ V := ⟨⟨⟨{p | (∀ g, Q g p=l*I g p) ∧ (l<E → I f p=0)},
    fun a b => ⟨by simp [a.1,b.1,mul_add],fun h => by simp [a.2 h,b.2 h]⟩⟩,by simp⟩,
    fun c x a => ⟨by simp [a.1,mul_left_comm],fun h => by simp [a.2 h]⟩⟩
  have k : ∀ n a, deg a=n → m a ∈ ⨆ l : {l // l≤ lam a}, G l := by
    intro n
    --> n : ℕ  ⊢ ∀ (a : α), deg a = n → m a ∈ ⨆ l, G ↑l
    induction n using Nat.strong_induction_on with | _ n ih =>
    --> ih : ∀ m_1 < n, ∀ (a : α), deg a = m_1 → m a ∈ ⨆ l, G ↑l
    rintro a rfl
    --> a : α;  ih : ∀ m_1 < deg a, ∀ (a : α), deg a = m_1 → m a ∈ ⨆ l, G ↑l
    obtain ⟨r,hr,e⟩ := h a
    --> r : V;  hr : r ∈ Submodule.span ℝ (m '' {b | deg b < deg a ∧ lam b < lam a})
    --> e : ∀ (g : V), (Q g) (m a) = lam a * (I g) (m a) - (I g) r
    have h1 : r ∈ ⨆ l : {l // l<lam a}, G l := by
      refine Submodule.span_le.2 ?_ hr
      --> ⊢ m '' {b | deg b < deg a ∧ lam b < lam a} ⊆ ↑(⨆ l, G ↑l)
      rintro _ ⟨b,hb,rfl⟩
      --> b : α;  hb : b ∈ {b | deg b < deg a ∧ lam b < lam a}  ⊢ m b ∈ ↑(⨆ l, G ↑l)
      have : (⨆ l : {l // l≤ lam b}, G l) ≤ ⨆ l : {l // l<lam a}, G l := iSup_le fun l => le_iSup_of_le ⟨l,l.2.trans_lt hb.2⟩ le_rfl
      exact this (ih _ hb.1 b rfl)
    have h2 : ∃ s ∈ ⨆ l : {l // l≤ lam a}, G l, (∀ g, Q g s=lam a*I g s-I g r) ∧ (lam a<E → I f s=0) := by
      clear hr e
      induction h1 using Submodule.iSup_induction' with
      | mem l x hx =>
        --> l : { l // l < lam a };  x : V;  hx : x ∈ G ↑l
        --> ⊢ ∃ s ∈ ⨆ l, G ↑l, (∀ (g : V), (Q g) s = lam a * (I g) s - (I g) x) ∧ (lam a < E → (I f) s = 0)
        refine ⟨(lam a-l)⁻¹•x,Submodule.smul_mem _ _ (Submodule.mem_iSup_of_mem ⟨l,l.2.le⟩ hx),fun g => ?_,fun h => by simp [hx.2 (l.2.trans h)]⟩
        --> g : V  ⊢ (Q g) ((lam a - ↑l)⁻¹ • x) = lam a * (I g) ((lam a - ↑l)⁻¹ • x) - (I g) x
        have := sub_pos.2 l.2
        --> this : 0 < lam a - ↑l
        simp [hx.1]; field_simp; /-> ⊢ ↑l * (I g) x = (I g) x * (lam a - (lam a - ↑l)) -/ ring
      --> ⊢ ∃ s ∈ ⨆ l, G ↑l, (∀ (g : V), (Q g) s = lam a * (I g) s - (I g) 0) ∧ (lam a < E → (I f) s = 0)
      | zero => exact ⟨0,by simp⟩
      | add x y _ _ a b =>
        --> ih : ∀ m_1 < deg a✝, ∀ (a : α), deg a = m_1 → m a ∈ ⨆ l, G ↑l;  x y : V;  hx✝ : x ∈ ⨆ i, G ↑i
        --> hy✝ : y ∈ ⨆ i, G ↑i
        --> a : ∃ s ∈ ⨆ l, G ↑l, (∀ (g : V), (Q g) s = lam a✝ * (I g) s - (I g) x) ∧ (lam a✝ < E → (I f) s = 0)
        --> b : ∃ s ∈ ⨆ l, G ↑l, (∀ (g : V), (Q g) s = lam a✝ * (I g) s - (I g) y) ∧ (lam a✝ < E → (I f) s = 0)
        --> ⊢ ∃ s ∈ ⨆ l, G ↑l, (∀ (g : V), (Q g) s = lam a✝ * (I g) s - (I g) (x + y)) ∧ (lam a✝ < E → (I f) s = 0)
        obtain ⟨s,a,b1,c⟩ := a
        --> s : V;  a : s ∈ ⨆ l, G ↑l;  b1 : ∀ (g : V), (Q g) s = lam a✝ * (I g) s - (I g) x
        --> c : lam a✝ < E → (I f) s = 0
        obtain ⟨t,d,e,f⟩ := b
        --> hf : ∀ (a : α), lam a < E → (I f✝) (m a) = 0;  c : lam a✝ < E → (I f✝) s = 0;  t : V
        --> d : t ∈ ⨆ l, G ↑l;  e : ∀ (g : V), (Q g) t = lam a✝ * (I g) t - (I g) y
        --> f : lam a✝ < E → (I f✝) t = 0
        --> ⊢ ∃ s ∈ ⨆ l, G ↑l, (∀ (g : V), (Q g) s = lam a✝ * (I g) s - (I g) (x + y)) ∧ (lam a✝ < E → (I f✝) s = 0)
        exact ⟨s+t,add_mem a d,fun g => by simp [b1,e];ring,fun h => by simp [c h,f h]⟩
    obtain ⟨s,a1,b,c⟩ := h2
    --> s : V;  a1 : s ∈ ⨆ l, G ↑l;  b : ∀ (g : V), (Q g) s = lam a * (I g) s - (I g) r
    --> c : lam a < E → (I f) s = 0
    rw [← sub_add_cancel (m a) s]
    --> ⊢ m a - s + s ∈ ⨆ l, G ↑l
    exact add_mem (Submodule.mem_iSup_of_mem ⟨lam a,le_rfl⟩ ⟨fun g => by simp [e,b];ring,fun h => by simp [c h,hf a h]⟩) a1
  intro p hp
  --> p : V;  hp : p ∈ Submodule.span ℝ (Set.range m)
  have : p ∈ ⨆ l, G l := by
    refine Submodule.span_le.2 ?_ hp
    --> ⊢ Set.range m ⊆ ↑(⨆ l, G l)
    rintro _ ⟨a,rfl⟩
    --> a : α  ⊢ m a ∈ ↑(⨆ l, G l)
    exact (iSup_le fun l : {l // l≤ lam a} => le_iSup G l.1) (k _ a rfl)
  obtain ⟨c,hc,rfl⟩ := (Submodule.mem_iSup_iff_exists_finsupp _ _).1 this
  --> c : ℝ →₀ V;  hc : ∀ (i : ℝ), c i ∈ G i;  hp : (c.sum fun _i xi => xi) ∈ Submodule.span ℝ (Set.range m)
  --> this : (c.sum fun _i xi => xi) ∈ ⨆ l, G l
  --> ⊢ E * (2 * (I f) (c.sum fun _i xi => xi) - (I (c.sum fun _i xi => xi)) (c.sum fun _i xi => xi)) ≤ (Q f) f
  have o (a b) : I (c a) (c b)=if a=b then (fun x => I x x) (c a) else 0 := by
    split_ifs with h
    --> h : a = b  ⊢ (I (c a)) (c b) = (fun x => (I x) x) (c a)
    · rw [h]
    --> h : ¬a = b  ⊢ (I (c a)) (c b) = 0
    have := sQ (c a) (c b)
    --> this : (Q (c a)) (c b) = (Q (c b)) (c a)
    rw [(hc _).1,(hc _).1,sI (c b)] at this
    --> this : b * (I (c a)) (c b) = a * (I (c a)) (c b)
    by_contra n; /-> n : ¬(I (c a)) (c b) = 0  ⊢ False -/ exact h (mul_right_cancel₀ n this).symm
  obtain ⟨N,pN,o⟩ : ∃ N:ℝ→ℝ, (∀ a,0≤N a) ∧ ∀ a b, I (c a) (c b)=if a=b then N a else 0 := ⟨_,fun a => pI (c a),o⟩
  let t (l:ℝ) := if l<E then 0 else E/l
  have z (q) : 2*Q f q-Q q q ≤ Q f f := by have := pQ (f-q); simp [sQ q f] at this; /-> this : (Q f) q ≤ (Q f) f - (Q f) q + (Q q) q -/ linarith
  refine le_trans ?_ (z (∑ l∈c.support,t l•c l))
  --> ⊢ … ≤ 2 * (Q f) (∑ l ∈ c.support, t l • c l) - (Q (∑ l ∈ c.support, t l • c l)) (∑ l ∈ c.support, t l • c l)
  simp only [Finsupp.sum]
  --> ⊢ E * (2 * (I f) (∑ x ∈ c.support, c x) - (I (∑ x ∈ c.support, c x)) (∑ x ∈ c.support, c x)) ≤ …
  generalize c.support=S
  --> S : Finset ℝ
  --> ⊢ E * (2 * (I f) (∑ x ∈ S, c x) - (I (∑ x ∈ S, c x)) (∑ x ∈ S, c x)) ≤ 2 * (Q f) (∑ l ∈ S, t l • c l) - (Q (∑ l ∈ S, t l • c l)) (∑ l ∈ S, t l • c l)
  simp +contextual only [map_sum,LinearMap.sum_apply,map_smul,LinearMap.smul_apply,smul_eq_mul,(hc _).1,o,mul_ite,mul_zero,sum_ite_eq',if_true]
  --> ⊢ E * (2 * ∑ x ∈ S, (I f) (c x) - ∑ x ∈ S, N x) ≤ 2 * ∑ x ∈ S, t x * (x * (I f) (c x)) - ∑ x ∈ S, t x * (t x * (x * N x))
  simp only [mul_sum,← sum_sub_distrib]
  --> ⊢ ∑ i ∈ S, E * (2 * (I f) (c i) - N i) ≤ ∑ x ∈ S, (2 * (t x * (x * (I f) (c x))) - t x * (t x * (x * N x)))
  refine sum_le_sum fun l _ => ?_
  --> l : ℝ;  x✝ : l ∈ S
  --> ⊢ E * (2 * (I f) (c l) - N l) ≤ 2 * (t l * (l * (I f) (c l))) - t l * (t l * (l * N l))
  by_cases h:l<E
  --> h : l < E
  · simp [t,h,(hc l).2 h]; /-> ⊢ 0 ≤ E * N l -/ exact mul_nonneg hE.le (pN l)
  --> h : ¬l < E
  have l0 : 0<l := by linarith
  simp only [t,h,if_false]; field_simp; /-> ⊢ (2 * (I f) (c l) - N l) * l ≤ 2 * (I f) (c l) * l - E * N l -/ nlinarith [pN l]

variable (dI : ∀ u, I u u=0 → u=0)
include dI
lemma peel (W : Submodule ℝ V) (M e t : ℝ) (he : 0≤ e) (t0 : 0<t) (t1 : t<1) (h : ∀ u∈W, e*I u u≤Q u u) (e0 : 0<e) :
  ∃ v l, v∈W ∧ I v v≤1 ∧ (∀ u∈W,u≠0→I v v=1) ∧ (∀ x≤M,(∀ u∈W,x*I u u≤Q u u)→x≤ l) ∧ 0≤ l ∧ ∀ u∈W, l*I u u≤Q u u ∧ t*(l*I v u^2+Q (u-I v u•v) (u-I v u•v)) ≤ Q u u ∧ t*Q u u≤ l*I v u^2+Q (u-I v u•v) (u-I v u•v) := by
  let S := (fun u => Q u u) '' {u | u∈W ∧ I u u=1}
  have nm (u) (hu : u∈W) (n : u≠0) : 0<I u u ∧ Q u u/I u u ∈ S := by
    have p : 0<I u u := (pI u).lt_of_ne' (mt (dI u) n)
    refine ⟨p,(√(I u u))⁻¹•u,⟨W.smul_mem _ hu,?_⟩,?_⟩ <;>
      simp only [map_smul,LinearMap.smul_apply,smul_eq_mul,← mul_assoc,← mul_inv,Real.mul_self_sqrt p.le] <;> field_simp
  by_cases ne : S.Nonempty
  swap
  --> ne : ¬S.Nonempty
  · have z (u) (h:u∈W) : u=0 := by_contra fun n => ne ⟨_,(nm u h n).2⟩
    exact ⟨0,|M|,W.zero_mem,by simp,fun u h n => (n (z u h)).elim,fun x h _ => h.trans (le_abs_self _),abs_nonneg _,fun u h => by simp [z u h]⟩
  --> ne : S.Nonempty
  have lb : ∀ x∈S,e≤ x := by rintro _ ⟨u,⟨a,b⟩,rfl⟩; /-> u : V;  a : u ∈ W;  b : (I u) u = 1  ⊢ e ≤ (fun u => (Q u) u) u -/ simpa [b] using h u a
  have el := le_csInf ne lb
  --> el : e ≤ sInf S
  have L (u) (hu : u∈W) : sInf S*I u u≤Q u u := by
    by_cases n:u=0
    --> n : u = 0
    · simp [n]
    --> n : ¬u = 0
    exact (le_div_iff₀ (nm u hu n).1).1 (csInf_le ⟨e,lb⟩ (nm u hu n).2)
  have s0 := sub_pos.2 t1
  --> s0 : 0 < 1 - t
  obtain ⟨_,⟨v,⟨vw,v1⟩,rfl⟩,lt⟩ := exists_lt_of_csInf_lt ne (lt_add_of_pos_right _ (show 0<(1-t)^2*e/2 by positivity))
  --> v : V;  vw : v ∈ W;  v1 : (I v) v = 1;  lt : (fun u => (Q u) u) v < sInf S + (1 - t) ^ 2 * e / 2
  refine ⟨v,sInf S,vw,v1.le,fun _ _ _ => v1,fun x _ h => le_csInf ne (by rintro _ ⟨u,⟨a,b⟩,rfl⟩; simpa [b] using h u a),he.trans el,fun u hu => ⟨L u hu,?_⟩⟩
  --> u : V;  hu : u ∈ W
  --> ⊢ t * (sInf S * (I v) u ^ 2 + …) ≤ (Q u) u ∧ t * (Q u) u ≤ sInf S * (I v) u ^ 2 + …
  obtain ⟨a,w,hw,o,rfl⟩ : ∃ (a:ℝ) (w:V), w∈W ∧ I v w=0 ∧ u=w+a•v := ⟨I v u,u-I v u•v,W.sub_mem hu (W.smul_mem _ vw),by simp [v1],by simp⟩
  --> ⊢ t * (sInf S * (I v) (w + a • v) ^ 2 + (Q (w + a • v - (I v) (w + a • v) • v)) (w + a • v - (I v) (w + a • v) • v)) ≤ (Q (w + a • v)) (w + a • v) ∧ t * (Q (w + a • v)) (w + a • v) ≤ sInf S * (I v) (w + a • v) ^ 2 + (Q (w + a • v - (I v) (w + a • v) • v)) (w + a • v - (I v) (w + a • v) • v)
  have := L (a•v+(1-t)•w) (W.add_mem (W.smul_mem _ vw) (W.smul_mem _ hw))
  --> this : sInf S * (I (a • v + (1 - t) • w)) (a • v + (1 - t) • w) ≤ (Q (a • v + (1 - t) • w)) (a • v + (1 - t) • w)
  have th := L (a•v-(1-t)•w) (W.sub_mem (W.smul_mem _ vw) (W.smul_mem _ hw))
  --> th : sInf S * (I (a • v - (1 - t) • w)) (a • v - (1 - t) • w) ≤ (Q (a • v - (1 - t) • w)) (a • v - (1 - t) • w)
  have lv := L v vw
  --> lv : sInf S * (I v) v ≤ (Q v) v
  simp [o,v1,sI w v,sQ w v] at this th lv lt ⊢
  --> lt : (Q v) v < sInf S + (1 - t) ^ 2 * e / 2
  --> this : sInf S * (a * a + (1 - t) * ((1 - t) * (I w) w)) ≤ a * (a * (Q v) v + (1 - t) * (Q v) w) + (1 - t) * (a * (Q v) w + (1 - t) * (Q w) w)
  --> th : sInf S * (a * a + (1 - t) * ((1 - t) * (I w) w)) ≤ a * (a * (Q v) v - (1 - t) * (Q v) w) - (1 - t) * (a * (Q v) w - (1 - t) * (Q w) w)
  --> lv : sInf S ≤ (Q v) v
  --> ⊢ t * (sInf S * a ^ 2 + (Q w) w) ≤ (Q w) w + a * (Q v) w + a * ((Q v) w + a * (Q v) v) ∧ t * ((Q w) w + a * (Q v) w + a * ((Q v) w + a * (Q v) v)) ≤ sInf S * a ^ 2 + (Q w) w
  generalize sInf S=l at *
  --> l : ℝ;  el : e ≤ l;  L : ∀ u ∈ W, l * (I u) u ≤ (Q u) u;  lt : (Q v) v < l + (1 - t) ^ 2 * e / 2
  --> this : l * (a * a + (1 - t) * ((1 - t) * (I w) w)) ≤ a * (a * (Q v) v + (1 - t) * (Q v) w) + (1 - t) * (a * (Q v) w + (1 - t) * (Q w) w)
  --> th : l * (a * a + (1 - t) * ((1 - t) * (I w) w)) ≤ a * (a * (Q v) v - (1 - t) * (Q v) w) - (1 - t) * (a * (Q v) w - (1 - t) * (Q w) w)
  --> lv : l ≤ (Q v) v  ⊢ t * (l * a ^ 2 + (Q w) w) ≤ … ∧ … ≤ l * a ^ 2 + (Q w) w
  skip
  have a1 := mul_nonneg (mul_nonneg (he.trans el) (sq_nonneg (1-t))) (pI w)
  --> a1 : 0 ≤ l * (1 - t) ^ 2 * (I w) w
  have a2 := mul_le_mul_of_nonneg_left lt.le (sq_nonneg a)
  --> a2 : a ^ 2 * (Q v) v ≤ a ^ 2 * (l + (1 - t) ^ 2 * e / 2)
  have a3 := mul_le_mul_of_nonneg_left lv (mul_nonneg s0.le (sq_nonneg a))
  --> a3 : (1 - t) * a ^ 2 * l ≤ (1 - t) * a ^ 2 * (Q v) v
  have l0 := he.trans el
  --> l0 : 0 ≤ l
  have a4 := mul_le_mul_of_nonneg_left el (sq_nonneg (a*(1-t)))
  --> a4 : (a * (1 - t)) ^ 2 * e ≤ (a * (1 - t)) ^ 2 * l
  have a5 := mul_le_mul_of_nonneg_left lv (mul_nonneg t0.le (sq_nonneg a))
  --> a5 : t * a ^ 2 * l ≤ t * a ^ 2 * (Q v) v
  refine ⟨le_of_mul_le_mul_left (by linarith) s0,le_trans (mul_le_mul_of_nonneg_left (c:=(2-t)*(l*a^2+Q w w)) (le_of_mul_le_mul_left (by linarith) s0) t0.le) ?_⟩
  --> ⊢ t * ((2 - t) * (l * a ^ 2 + (Q w) w)) ≤ l * a ^ 2 + (Q w) w
  have := pQ w
  --> this : 0 ≤ (Q w) w
  linarith [show 0≤(1-t)^2*(l*a^2+Q w w) by positivity]
lemma spect (e : ℕ → ℝ) (e0 : ∀ k,0<e k) (ei : Filter.Tendsto e .atTop .atTop) (t:ℝ) (t0:0<t) (t1:t<1)
  (h : ∀ k, Cod k fun u => e k*I u u≤Q u u) :
  ∃ v : ℕ → V, (∀ a b, a≠b → I (v a) (v b)=0) ∧ (∀ a, I (v a) (v a)≤1) ∧
   ∀ u, HasSum (fun k => I (v k) u^2) (I u u) ∧ ∀ n, ∑ k∈range n,t*(t*e k)*I (v k) u^2 ≤ Q u u := by
  classical
  let T (n:ℕ) := t+(1-t)/(n+1)
  have s := sub_pos.2 t1
  --> s : 0 < 1 - t
  have Tt (n) : t<T n := lt_add_of_pos_right _ (by positivity)
  have Tp (n) := t0.trans (Tt n)
  --> Tp : ∀ (n : ℕ), 0 < T n
  have g0 (u) : e 0*I u u≤Q u u := by
    obtain ⟨ι,_,l,a,b⟩ := h 0
    --> ι : Type;  w✝ : Fintype ι;  l : ι → V →ₗ[ℝ] ℝ;  a : Fintype.card ι ≤ 0
    --> b : ∀ (u : V), (∀ (i : ι), (l i) u = 0) → (fun u => e 0 * (I u) u ≤ (Q u) u) u
    have := Fintype.card_eq_zero_iff.1 (Nat.le_zero.1 a)
    --> this : IsEmpty ι
    exact b u isEmptyElim
  have Tl (n) : T (n+1)<T n := by simp only [T];gcongr;/-> ⊢ n < n + 1 -/ omega
  have T1 (n) : T n≤1 := ((strictAnti_nat_of_succ_lt Tl).antitone n.zero_le).trans (by simp [T])
  have := fun n W => peel I Q sI sQ pI pQ dI W (t*e n) (e 0) (T (n+1)/T n) (e0 0).le (div_pos (Tp _) (Tp _)) ((div_lt_one (Tp _)).2 (Tl n)) (fun u _ => g0 u) (e0 0)
  --> this : ∀ (n : ℕ) (W : Submodule ℝ V), ∃ v l, v ∈ W ∧ (I v) v ≤ 1 ∧ (∀ u ∈ W, u ≠ 0 → (I v) v = 1) ∧ (∀ x ≤ t * e n, (∀ u ∈ W, x * (I u) u ≤ (Q u) u) → x ≤ l) ∧ 0 ≤ l ∧ ∀ u ∈ W, l * (I u) u ≤ (Q u) u ∧ T (n + 1) / T n * (l * (I v) u ^ 2 + (Q (u - (I v) u • v)) (u - (I v) u • v)) ≤ (Q u) u ∧ T (n + 1) / T n * (Q u) u ≤ l * (I v) u ^ 2 + (Q (u - (I v) u • v)) (u - (I v) u • v)
  choose vv ll H using this
  --> vv : ℕ → Submodule ℝ V → V;  ll : ℕ → Submodule ℝ V → ℝ
  let W (n) : Submodule ℝ V := Nat.rec ⊤ (fun n W => W⊓LinearMap.ker (I (vv n W))) n
  let v (n) := vv n (W n)
  let l (n) := ll n (W n)
  replace H := fun n => H n (W n)
  simp only [show ∀ n,vv n (W n)=v n from fun _ => rfl,show ∀ n,ll n (W n)=l n from fun _ => rfl] at H
  --> H : ∀ (n : ℕ), v n ∈ W n ∧ (I (v n)) (v n) ≤ 1 ∧ (∀ u ∈ W n, u ≠ 0 → (I (v n)) (v n) = 1) ∧ (∀ x ≤ t * e n, (∀ u ∈ W n, x * (I u) u ≤ (Q u) u) → x ≤ l n) ∧ 0 ≤ l n ∧ ∀ u ∈ W n, l n * (I u) u ≤ (Q u) u ∧ T (n + 1) / T n * (l n * (I (v n)) u ^ 2 + (Q (u - (I (v n)) u • v n)) (u - (I (v n)) u • v n)) ≤ (Q u) u ∧ T (n + 1) / T n * (Q u) u ≤ l n * (I (v n)) u ^ 2 + (Q (u - (I (v n)) u • v n)) (u - (I (v n)) u • v n)
  choose vW v1 vn mx l0 H using H
  --> vW : ∀ (n : ℕ), v n ∈ W n;  v1 : ∀ (n : ℕ), (I (v n)) (v n) ≤ 1
  --> vn : ∀ (n : ℕ), ∀ u ∈ W n, u ≠ 0 → (I (v n)) (v n) = 1
  --> mx : ∀ (n : ℕ), ∀ x ≤ t * e n, (∀ u ∈ W n, x * (I u) u ≤ (Q u) u) → x ≤ l n;  l0 : ∀ (n : ℕ), 0 ≤ l n
  --> H : ∀ (n : ℕ), ∀ u ∈ W n, l n * (I u) u ≤ (Q u) u ∧ T (n + 1) / T n * (l n * (I (v n)) u ^ 2 + (Q (u - (I (v n)) u • v n)) (u - (I (v n)) u • v n)) ≤ (Q u) u ∧ T (n + 1) / T n * (Q u) u ≤ l n * (I (v n)) u ^ 2 + (Q (u - (I (v n)) u • v n)) (u - (I (v n)) u • v n)
  have an : Antitone W := antitone_nat_of_succ_le fun n => inf_le_left
  have oW {k n u} (h:k<n) (hu:u∈W n) : I (v k) u=0 := (an (show k+1≤ n from h) hu).2
  have o (a b) (h:a≠b) : I (v a) (v b)=0 := h.lt_or_gt.elim (oW · (vW b)) fun h => (sI _ _).trans (oW h (vW a))
  let R (n u) := u-∑ k∈range n,I (v k) u•v k
  have inv (u n) : R n u∈W n ∧ I u u=∑ k∈range n,I (v k) u^2+I (R n u) (R n u) ∧ ∑ k∈range n,t*l k*I (v k) u^2+T n*Q (R n u) (R n u)≤Q u u ∧ T n*Q u u≤∑ k∈range n,l k*I (v k) u^2+Q (R n u) (R n u) := by
    induction n with
    --> ⊢ R 0 u ∈ W 0 ∧ (I u) u = ∑ k ∈ range 0, (I (v k)) u ^ 2 + (I (R 0 u)) (R 0 u) ∧ ∑ k ∈ range 0, t * l k * (I (v k)) u ^ 2 + T 0 * (Q (R 0 u)) (R 0 u) ≤ (Q u) u ∧ T 0 * (Q u) u ≤ ∑ k ∈ range 0, l k * (I (v k)) u ^ 2 + (Q (R 0 u)) (R 0 u)
    | zero => simp [R,W,T]
    | succ n ih =>
      --> ih : R n u ∈ W n ∧ (I u) u = ∑ k ∈ range n, (I (v k)) u ^ 2 + (I (R n u)) (R n u) ∧ ∑ k ∈ range n, t * l k * (I (v k)) u ^ 2 + T n * (Q (R n u)) (R n u) ≤ (Q u) u ∧ T n * (Q u) u ≤ ∑ k ∈ range n, l k * (I (v k)) u ^ 2 + (Q (R n u)) (R n u)
      --> ⊢ R (n + 1) u ∈ W (n + 1) ∧ (I u) u = ∑ k ∈ range (n + 1), (I (v k)) u ^ 2 + (I (R (n + 1) u)) (R (n + 1) u) ∧ ∑ k ∈ range (n + 1), t * l k * (I (v k)) u ^ 2 + T (n + 1) * (Q (R (n + 1) u)) (R (n + 1) u) ≤ (Q u) u ∧ T (n + 1) * (Q u) u ≤ ∑ k ∈ range (n + 1), l k * (I (v k)) u ^ 2 + (Q (R (n + 1) u)) (R (n + 1) u)
      obtain ⟨a,b,c,d⟩ := ih
      --> a : R n u ∈ W n;  b : (I u) u = ∑ k ∈ range n, (I (v k)) u ^ 2 + (I (R n u)) (R n u)
      --> c : ∑ k ∈ range n, t * l k * (I (v k)) u ^ 2 + T n * (Q (R n u)) (R n u) ≤ (Q u) u
      --> d : T n * (Q u) u ≤ ∑ k ∈ range n, l k * (I (v k)) u ^ 2 + (Q (R n u)) (R n u)
      have e1 : I (v n) (R n u)=I (v n) u := by simp [R];/-> ⊢ ∑ x ∈ range n, (I (v x)) u * (I (v n)) (v x) = 0 -/ exact sum_eq_zero fun k h => by simp [o n k (mem_range.1 h).ne']
      rw [show R (n+1) u=R n u-I (v n) u•v n by simp [R,sum_range_succ,sub_sub]]
      --> ⊢ R n u - (I (v n)) u • v n ∈ W (n + 1) ∧ (I u) u = … + (I (R n u - (I (v n)) u • v n)) (R n u - (I (v n)) u • v n) ∧ … + T (n + 1) * (Q (R n u - (I (v n)) u • v n)) (R n u - (I (v n)) u • v n) ≤ (Q u) u ∧ T (n + 1) * (Q u) u ≤ … + (Q (R n u - (I (v n)) u • v n)) (R n u - (I (v n)) u • v n)
      simp only [sum_range_succ,← e1]
      generalize R n u=w at *
      --> w : V;  a : w ∈ W n;  b : (I u) u = ∑ k ∈ range n, (I (v k)) u ^ 2 + (I w) w
      --> c : ∑ k ∈ range n, t * l k * (I (v k)) u ^ 2 + T n * (Q w) w ≤ (Q u) u
      --> d : T n * (Q u) u ≤ ∑ k ∈ range n, l k * (I (v k)) u ^ 2 + (Q w) w;  e1 : (I (v n)) w = (I (v n)) u
      --> ⊢ (long)
      have e2 : I (v n) w*I (v n) (v n)=I (v n) w := by
        by_cases z:w=0
        --> z : w = 0
        · simp [z]
        --> z : ¬w = 0
        simp [vn n w a z]
      obtain ⟨-,p,q⟩ := H n w a
      --> p : T (n + 1) / T n * (l n * (I (v n)) w ^ 2 + (Q (w - (I (v n)) w • v n)) (w - (I (v n)) w • v n)) ≤ (Q w) w
      --> q : T (n + 1) / T n * (Q w) w ≤ l n * (I (v n)) w ^ 2 + (Q (w - (I (v n)) w • v n)) (w - (I (v n)) w • v n)
      --> ⊢ (long)
      rw [div_mul_eq_mul_div,div_le_iff₀ (Tp n)] at p q
      --> p : T (n + 1) * (l n * (I (v n)) w ^ 2 + (Q (w - (I (v n)) w • v n)) (w - (I (v n)) w • v n)) ≤ (Q w) w * T n
      --> q : T (n + 1) * (Q w) w ≤ (l n * (I (v n)) w ^ 2 + (Q (w - (I (v n)) w • v n)) (w - (I (v n)) w • v n)) * T n
      --> ⊢ (long)
      refine ⟨⟨sub_mem a ((W n).smul_mem _ (vW n)),show I (v n) _=0 by simp [e2]⟩,by simp [sI w (v n),e2];linarith,?_,?_⟩
      --> ⊢ ∑ k ∈ range n, t * l k * (I (v k)) u ^ 2 + t * l n * (I (v n)) w ^ 2 + T (n + 1) * (Q (w - (I (v n)) w • v n)) (w - (I (v n)) w • v n) ≤ (Q u) u
      · linarith [mul_le_mul_of_nonneg_left (Tt (n+1)).le (mul_nonneg (l0 n) (sq_nonneg (I (v n) w)))]
      --> ⊢ T (n + 1) * (Q u) u ≤ ∑ k ∈ range n, l k * (I (v k)) u ^ 2 + l n * (I (v n)) w ^ 2 + (Q (w - (I (v n)) w • v n)) (w - (I (v n)) w • v n)
      apply le_of_mul_le_mul_left _ (Tp n)
      --> ⊢ T n * (T (n + 1) * (Q u) u) ≤ T n * (… + …)
      have z : 0≤∑ k∈range n,l k*I (v k) u^2 := sum_nonneg fun k _ => mul_nonneg (l0 k) (sq_nonneg _)
      linarith [mul_le_mul_of_nonneg_left d (Tp (n+1)).le,mul_le_mul_of_nonneg_left (Tl n).le z]
  have lo (n w) (hw:w∈W n) : t*e n*I w w≤Q w w := by
    by_cases z:w=0
    --> z : w = 0
    · simp [z]
    --> z : ¬w = 0
    have ps (u) (h:u≠0) : 0<I u u := (pI u).lt_of_ne' (mt (dI u) h)
    obtain ⟨ι,_,L,a,b⟩ := h n
    --> ι : Type;  w✝ : Fintype ι;  L : ι → V →ₗ[ℝ] ℝ;  a : Fintype.card ι ≤ n
    --> b : ∀ (u : V), (∀ (i : ι), (L i) u = 0) → (fun u => e n * (I u) u ≤ (Q u) u) u
    let B (k:Fin (n+1)) := if k.1<n then v k else w
    obtain ⟨c,c0,j,cj⟩ := (Fintype.not_linearIndependent_iff (R:=ℝ) (v:=fun k i => L i (B k))).1 fun h => by have := h.fintype_card_le_finrank;simp at this;/-> h : LinearIndependent ℝ fun k i => (L i) (B k);  this : n < Fintype.card ι  ⊢ False -/ omega
    --> c : Fin (n + 1) → ℝ;  c0 : (∑ i, c i • fun i_1 => (L i_1) (B i)) = 0;  j : Fin (n + 1);  cj : c j ≠ 0
    let u := ∑ k,c k•B k
    have ue : u=∑ k:Fin n,c k.castSucc•v k+c (.last n)•w := by simp only [u,Fin.sum_univ_castSucc];/-> ⊢ ∑ i, c i.castSucc • B i.castSucc + c (Fin.last n) • B (Fin.last n) = … -/ simp [B]
    have ck (k:Fin n) : I (v k) u=c k.castSucc := by
      simp [ue,oW k.2 hw]
      --> ⊢ ∑ x, c x.castSucc * (I (v ↑k)) (v ↑x) = c k.castSucc
      rw [Fintype.sum_eq_single k fun j h => by simp [o k j (Fin.val_injective.ne h.symm)],vn k w (an k.2.le hw) z,mul_one]
    have Ru : R n u=c (.last n)•w := by simp only [R,sum_range,ck];/-> ⊢ u - ∑ x, c x.castSucc • v ↑x = c (Fin.last n) • w -/ simp [ue]
    have u0 : u≠0 := fun h => cj (by
      --> h : u = 0  ⊢ c j = 0
      induction j using Fin.lastCases with
      --> cj : c (Fin.last n) ≠ 0  ⊢ c (Fin.last n) = 0
      | last => simpa [h,R,z] using Ru.symm
      --> k : Fin n;  cj : c k.castSucc ≠ 0  ⊢ c k.castSucc = 0
      | cast k => simp [← ck,h])
    have q := b u fun i => by simpa [u] using congrFun c0 i
    --> q : (fun u => e n * (I u) u ≤ (Q u) u) u
    obtain ⟨-,i1,-,i2⟩ := inv u n
    --> i1 : (I u) u = ∑ k ∈ range n, (I (v k)) u ^ 2 + (I (R n u)) (R n u)
    --> i2 : T n * (Q u) u ≤ ∑ k ∈ range n, l k * (I (v k)) u ^ 2 + (Q (R n u)) (R n u)
    rw [← le_div_iff₀ (ps w z)];apply le_of_mul_le_mul_right _ (ps u u0)
    --> ⊢ t * e n * (I u) u ≤ (Q w) w / (I w) w * (I u) u
    refine le_trans (by nlinarith only [q,t0,Tt n,pQ u]) (i2.trans ?_)
    --> ⊢ ∑ k ∈ range n, l k * (I (v k)) u ^ 2 + (Q (R n u)) (R n u) ≤ (Q w) w / (I w) w * (I u) u
    rw [i1,mul_add,mul_sum,Ru]
    --> ⊢ … + (Q (c (Fin.last n) • w)) (c (Fin.last n) • w) ≤ ∑ i ∈ range n, (Q w) w / (I w) w * (I (v i)) u ^ 2 + (Q w) w / (I w) w * (I (c (Fin.last n) • w)) (c (Fin.last n) • w)
    refine add_le_add (sum_le_sum fun k hk => mul_le_mul_of_nonneg_right ((le_div_iff₀ (ps w z)).2 (H k w (an (mem_range.1 hk).le hw)).1) (sq_nonneg _)) (le_of_eq ?_)
    --> ⊢ (Q (c (Fin.last n) • w)) (c (Fin.last n) • w) = (Q w) w / (I w) w * (I (c (Fin.last n) • w)) (c (Fin.last n) • w)
    have := ps w z
    --> this : 0 < (I w) w
    simp only [map_smul,LinearMap.smul_apply,smul_eq_mul];/-> ⊢ c (Fin.last n) * (c (Fin.last n) * (Q w) w) = (Q w) w / (I w) w * (c (Fin.last n) * (c (Fin.last n) * (I w) w)) -/ field_simp
  refine ⟨v,o,v1,fun u => ⟨?_,fun n => ?_⟩⟩
  --> u : V  ⊢ HasSum (fun k => (I (v k)) u ^ 2) ((I u) u)
  · rw [hasSum_iff_tendsto_nat_of_nonneg fun _ => sq_nonneg _]
    --> ⊢ Filter.Tendsto (fun n => ∑ i ∈ range n, (I (v i)) u ^ 2) Filter.atTop (nhds ((I u) u))
    have := squeeze_zero (fun n => pI (R n u)) (fun n => ?_) (((ei.const_mul_atTop t0).const_mul_atTop t0).const_div_atTop (Q u u))
    --> this : Filter.Tendsto (fun n => (I (R n u)) (R n u)) Filter.atTop (nhds 0)
    · convert this.const_sub (I u u) using 2 with n
      --> n : ℕ  ⊢ ∑ i ∈ range n, (I (v i)) u ^ 2 = (I u) u - (I (R n u)) (R n u)
      · linarith [(inv u n).2.1]
      --> ⊢ (I u) u = (I u) u - 0
      simp
    --> n : ℕ  ⊢ (I (R n u)) (R n u) ≤ (Q u) u / (t * (t * e n))
    rw [le_div_iff₀ (mul_pos t0 (mul_pos t0 (e0 n)))]
    --> ⊢ (I (R n u)) (R n u) * (t * (t * e n)) ≤ (Q u) u
    have z : 0≤∑ k∈range n,t*l k*I (v k) u^2 := sum_nonneg fun k _ => by have := l0 k;/-> k : ℕ;  x✝ : k ∈ range n;  this : 0 ≤ l k  ⊢ 0 ≤ t * l k * (I (v k)) u ^ 2 -/ positivity
    linarith [(inv u n).2.2.1,mul_le_mul_of_nonneg_left (lo n _ (inv u n).1) t0.le,mul_le_mul_of_nonneg_left (Tt n).le (pQ (R n u))]
  --> u : V;  n : ℕ
  refine le_trans (le_add_of_le_of_nonneg (sum_le_sum fun k _ => ?_) (mul_nonneg (Tp n).le (pQ _))) (inv u n).2.2.1
  --> k : ℕ;  x✝ : k ∈ range n  ⊢ t * (t * e k) * (I (v k)) u ^ 2 ≤ t * l k * (I (v k)) u ^ 2
  have := mx k _ le_rfl (lo k)
  --> this : t * e k ≤ l k
  gcongr
end Abs

def DD {E} [NormedAddCommGroup E] [NormedSpace ℝ E] (f : E → ℝ) (x v : E) : ℝ := fderiv ℝ f x v
section
variable {E:Type} [NormedAddCommGroup E] [NormedSpace ℝ E] {f g : E → ℝ} {x v : E}
lemma Sm.d (h : Sm f) : Differentiable ℝ f := h.differentiable (by simp)
lemma Dadd (a : Differentiable ℝ f) (b : Differentiable ℝ g) : DD (fun x => f x+g x) x v=DD f x v+DD g x v := by simp [DD,fderiv_fun_add (a x) (b x)]
lemma Dsub (a : Differentiable ℝ f) (b : Differentiable ℝ g) : DD (fun x => f x-g x) x v=DD f x v-DD g x v := by simp [DD,fderiv_fun_sub (a x) (b x)]
lemma Dmul (a : Differentiable ℝ f) (b : Differentiable ℝ g) : DD (fun x => f x*g x) x v=f x*DD g x v+g x*DD f x v := by simp [DD,fderiv_fun_mul (a x) (b x)]
lemma Dcomp {h:ℝ→ℝ} {d} (a : Differentiable ℝ f) (b : HasDerivAt h d (f x)) : DD (fun x => h (f x)) x v=d*DD f x v :=
  congrArg (· v) (b.comp_hasFDerivAt x (a x).hasFDerivAt).fderiv
lemma Dpow (n:ℕ) (a : Differentiable ℝ f) : DD (fun x => f x^n) x v=n*f x^(n-1)*DD f x v := Dcomp a (hasDerivAt_pow n _)
lemma Dc (c:ℝ) : DD (fun _ => c) x v=0 := by simp [DD]
lemma Dx (i) (x v:Space) : DD (fun x:Space => x i) x v=v i := congrArg (· v) (EuclideanSpace.proj (𝕜:=ℝ) i).fderiv
lemma Sm.cD {X} [TopologicalSpace X] (h : Sm f) {a b:X→E} (p:Continuous a := by fun_prop) (q:Continuous b := by fun_prop) : Continuous fun x => DD f (a x) (b x) :=
  ((h.continuous_fderiv (by simp)).comp p).clm_apply q
lemma csq (h:HasCompactSupport f) : HasCompactSupport fun x => f x^2 := h.comp_left (g:=(·^2)) (by simp)
variable [MeasurableSpace E] [BorelSpace E] [FiniteDimensional ℝ E] {μ:Measure E} [μ.IsAddHaarMeasure]
lemma icm (a:Continuous f) (b:Continuous g) (h:HasCompactSupport g) : Integrable (fun x => f x*g x) μ := (a.mul b).integrable_of_hasCompactSupport h.mul_left
lemma isq (a:Continuous f) (h:HasCompactSupport f) : Integrable (fun x => f x^2) μ := by simpa only [sq] using icm a a h
lemma iD2 (a:Sm f) (h:HasCompactSupport f) (v) : Integrable (fun x => DD f x v^2) μ := isq a.cD (h.fderiv_apply ℝ v)
lemma iD (a:Sm f) (h:HasCompactSupport f) (v) : Integrable (fun x => DD f x v) μ := Continuous.integrable_of_hasCompactSupport a.cD (h.fderiv_apply ℝ v)
lemma ibp (a:Sm f) (h:HasCompactSupport f) (v) : ∫ x,DD f x v ∂μ=0 := by
  have := integral_mul_fderiv_eq_neg_fderiv_mul_of_integrable (μ:=μ) (f:=fun _ => (1:ℝ)) (g:=f) (v:=v) (by simp) ((iD a h v).const_mul 1) (icm continuous_const a.continuous h) (by simp) (fun x _ => a.d x)
  --> this : ∫ (x : E), 1 * (fderiv ℝ f x) v ∂μ = -∫ (x : E), (fderiv ℝ (fun x => 1) x) v * f x ∂μ
  simpa [DD] using this
lemma hardy (a:Sm f) (h:HasCompactSupport f) (L:E→L[ℝ]Space) (c:Space) (e:Fin 3→E) (he:∀ k,L (e k)=EuclideanSpace.single k 1) :
  Integrable (fun x => f x^2/‖L x-c‖^2) μ ∧ ∫ x,f x^2/‖L x-c‖^2 ∂μ ≤ 4*∫ x,∑ k,DD f x (e k)^2 ∂μ := by
  let y (k) (x) := (L x-c) k
  have sy (k) : Sm (y k) := by unfold y Sm; /-> ⊢ ContDiff ℝ ↑⊤ fun x => (L x - c).ofLp k -/ fun_prop
  have dy (k l x) : DD (y k) x (e l)=if k=l then 1 else 0 := by
    refine (congrArg (· (e l)) ((EuclideanSpace.proj (𝕜:=ℝ) k).hasFDerivAt.comp x (L.hasFDerivAt.sub_const c)).fderiv).trans ?_
    --> ⊢ (EuclideanSpace.proj k ∘SL L) (e l) = if k = l then 1 else 0
    simp [he]
  have ny (x) : ‖L x-c‖^2=y 0 x^2+y 1 x^2+y 2 x^2 := by simp [EuclideanSpace.norm_sq_eq,Fin.sum_univ_three,y]
  clear_value y
  have yd := fun k => (sy k).d
  --> yd : ∀ (k : Fin 3), Differentiable ℝ (y k)
  have fc := a.continuous
  --> fc : Continuous f
  have iK : Integrable (fun x => ∑ k,DD f x (e k)^2) μ := integrable_finset_sum _ fun k _ => iD2 a h _
  have key (t:ℝ) (ht:0<t) : ∫⁻ x,ENNReal.ofReal (f x^2/(‖L x-c‖^2+t)) ∂μ ≤ .ofReal (4*∫ x,∑ k,DD f x (e k)^2 ∂μ) := by
    let q (x) := y 0 x^2+y 1 x^2+y 2 x^2+t
    have qp (x) : 0<q x := by positivity
    have s : Sm q := ((((sy 0).pow 2).add ((sy 1).pow 2)).add ((sy 2).pow 2)).add contDiff_const
    have si : Sm fun x => (q x)⁻¹ := s.inv fun x => (qp x).ne'
    let G (k) (x) := y k x*(q x)⁻¹*f x^2
    have sG (k) : Sm (G k) := ((sy k).mul si).mul (a.pow 2)
    have cG (k) : HasCompactSupport (G k) := (csq h).mul_left
    have i1 : Integrable (fun x => f x^2/q x) μ := by simpa only [inv_mul_eq_div] using icm si.continuous (a.pow 2).continuous (csq h)
    have i2 : Integrable (fun x => ∑ k,DD (G k) x (e k)) μ := integrable_finset_sum _ fun k _ => iD (sG k) (cG k) _
    simp only [ny]
    --> ⊢ ∫⁻ (x : E), ENNReal.ofReal (f x ^ 2 / (y 0 x ^ 2 + y 1 x ^ 2 + y 2 x ^ 2 + t)) ∂μ ≤ …
    rw [← ofReal_integral_eq_lintegral_ofReal i1 (.of_forall fun x => by positivity)]
    --> ⊢ ENNReal.ofReal (∫ (x : E), f x ^ 2 / q x ∂μ) ≤ ENNReal.ofReal (4 * ∫ (x : E), ∑ k, DD f x (e k) ^ 2 ∂μ)
    apply ENNReal.ofReal_le_ofReal
    --> ⊢ ∫ (x : E), f x ^ 2 / q x ∂μ ≤ 4 * ∫ (x : E), ∑ k, DD f x (e k) ^ 2 ∂μ
    have : ∫ x,f x^2/q x ∂μ ≤ ∫ x,(4*∑ k,DD f x (e k)^2+2*∑ k,DD (G k) x (e k)) ∂μ := by
      refine integral_mono i1 ((iK.const_mul _).add (i2.const_mul _)) fun x => ?_
      --> x : E  ⊢ f x ^ 2 / q x ≤ 4 * ∑ k, DD f x (e k) ^ 2 + 2 * ∑ k, DD (G k) x (e k)
      have dq (k) : DD q x (e k)=2*y k x := by
        simp (disch:=fun_prop) only [q,Dadd,Dpow,Dc,dy]; /-> ⊢ (((↑2 * y 0 x ^ (2 - 1) * if 0 = k then 1 else 0) + ↑2 * y 1 x ^ (2 - 1) * if 1 = k then 1 else 0) + ↑2 * y 2 x ^ (2 - 1) * if 2 = k then 1 else 0) + 0 = 2 * y k x -/ fin_cases k <;> simp
      have this (k) : DD (G k) x (e k)=2*y k x*(q x)⁻¹*f x*DD f x (e k)+f x^2*((q x)⁻¹-2*y k x^2*(q x)⁻¹^2) := by
        rw [Dmul (Sm.d ((sy k).mul si)) (Sm.d (a.pow 2)),Dmul (yd k) si.d,Dpow _ a.d,Dcomp s.d (hasDerivAt_inv (qp x).ne'),dq,dy]; simp;/-> ⊢ y k x * (q x)⁻¹ * (2 * f x * DD f x (e k)) + f x ^ 2 * (-(y k x * ((q x ^ 2)⁻¹ * (2 * y k x))) + (q x)⁻¹) = … + f x ^ 2 * ((q x)⁻¹ - 2 * y k x ^ 2 * (q x ^ 2)⁻¹) -/ ring
      simp only [this,Fin.sum_univ_three,div_eq_mul_inv]
      --> ⊢ f x ^ 2 * (q x)⁻¹ ≤ 4 * (DD f x (e 0) ^ 2 + DD f x (e 1) ^ 2 + DD f x (e 2) ^ 2) + 2 * (2 * y 0 x * (q x)⁻¹ * f x * DD f x (e 0) + f x ^ 2 * ((q x)⁻¹ - 2 * y 0 x ^ 2 * (q x)⁻¹ ^ 2) + (2 * y 1 x * (q x)⁻¹ * f x * DD f x (e 1) + f x ^ 2 * ((q x)⁻¹ - 2 * y 1 x ^ 2 * (q x)⁻¹ ^ 2)) + (2 * y 2 x * (q x)⁻¹ * f x * DD f x (e 2) + f x ^ 2 * ((q x)⁻¹ - 2 * y 2 x ^ 2 * (q x)⁻¹ ^ 2)))
      have z : f x^2*(q x)⁻¹=f x^2*(q x)⁻¹^2*q x := by have := qp x; /-> this : 0 < q x -/ field_simp
      generalize (q x)⁻¹=w at *
      --> w : ℝ
      --> this : ∀ (k : Fin 3), DD (G k) x (e k) = 2 * y k x * w * f x * DD f x (e k) + f x ^ 2 * (w - 2 * y k x ^ 2 * w ^ 2)
      --> z : f x ^ 2 * w = f x ^ 2 * w ^ 2 * q x
      --> ⊢ f x ^ 2 * w ≤ … + 2 * (2 * y 0 x * w * f x * DD f x (e 0) + f x ^ 2 * (w - 2 * y 0 x ^ 2 * w ^ 2) + (2 * y 1 x * w * f x * DD f x (e 1) + f x ^ 2 * (w - 2 * y 1 x ^ 2 * w ^ 2)) + (2 * y 2 x * w * f x * DD f x (e 2) + f x ^ 2 * (w - 2 * y 2 x ^ 2 * w ^ 2)))
      have n (k) := sq_nonneg (2*DD f x (e k)+y k x*w*f x)
      --> n : ∀ (k : Fin 3), 0 ≤ (2 * DD f x (e k) + y k x * w * f x) ^ 2
      simp only [q] at z
      --> z : f x ^ 2 * w = f x ^ 2 * w ^ 2 * (y 0 x ^ 2 + y 1 x ^ 2 + y 2 x ^ 2 + t)
      linarith [n 0,n 1,n 2,mul_nonneg ht.le (sq_nonneg (f x*w))]
    rw [integral_add (iK.const_mul _) (i2.const_mul _),integral_const_mul,integral_const_mul,integral_finset_sum _ fun k _ => iD (sG k) (cG k) _] at this
    --> this : ∫ (x : E), f x ^ 2 / q x ∂μ ≤ 4 * ∫ (a : E), ∑ k, DD f a (e k) ^ 2 ∂μ + 2 * ∑ i, ∫ (a : E), DD (G i) a (e i) ∂μ
    simpa [ibp (sG _) (cG _)] using this
  have : ∫⁻ x,ENNReal.ofReal (f x^2/‖L x-c‖^2) ∂μ ≤ .ofReal (4*∫ x,∑ k,DD f x (e k)^2 ∂μ) := by
    refine le_trans (lintegral_mono fun x => ?_) ((lintegral_liminf_le (u:=.atTop) (f:=fun (n:ℕ) x => ENNReal.ofReal (f x^2/(‖L x-c‖^2+1/(n+1)))) (fun n => by fun_prop)).trans (Filter.liminf_le_of_frequently_le' (.of_forall fun n => key _ (by positivity))))
    --> x : E
    --> ⊢ … ≤ Filter.liminf (fun i => ENNReal.ofReal (f x ^ 2 / (‖L x - c‖ ^ 2 + 1 / (↑i + 1)))) Filter.atTop
    by_cases z:‖L x-c‖^2=0
    --> z : ‖L x - c‖ ^ 2 = 0
    · simp [z]
    --> z : ¬‖L x - c‖ ^ 2 = 0
    refine (Filter.Tendsto.liminf_eq (ENNReal.tendsto_ofReal (tendsto_const_nhds.div ?_ z))).ge
    --> ⊢ Filter.Tendsto (fun i => ‖L x - c‖ ^ 2 + 1 / (↑i + 1)) Filter.atTop (nhds (‖L x - c‖ ^ 2))
    simpa using tendsto_one_div_add_atTop_nhds_zero_nat.const_add (‖L x-c‖^2)
  have p : 0≤ᵐ[μ] fun x => f x^2/‖L x-c‖^2 := .of_forall fun x => by positivity
  have m : AEStronglyMeasurable (fun x => f x^2/‖L x-c‖^2) μ := Measurable.aestronglyMeasurable (by fun_prop)
  refine ⟨⟨m,(hasFiniteIntegral_iff_ofReal p).2 (this.trans_lt ENNReal.ofReal_lt_top)⟩,?_⟩
  --> ⊢ ∫ (x : E), f x ^ 2 / ‖L x - c‖ ^ 2 ∂μ ≤ 4 * ∫ (x : E), ∑ k, DD f x (e k) ^ 2 ∂μ
  rw [integral_eq_lintegral_of_nonneg_ae p m]
  --> ⊢ (∫⁻ (a : E), ENNReal.ofReal (f a ^ 2 / ‖L a - c‖ ^ 2) ∂μ).toReal ≤ 4 * ∫ (x : E), ∑ k, DD f x (e k) ^ 2 ∂μ
  exact ENNReal.toReal_le_of_le_ofReal (by positivity) this
lemma icoul (a:Sm f) (h:HasCompactSupport f) (L:E→L[ℝ]Space) (c:Space) (e:Fin 3→E) (he:∀ k,L (e k)=EuclideanSpace.single k 1) (z:ℝ) :
  Integrable (fun x => z/‖L x-c‖*f x^2) μ := by
  have fc := a.continuous
  --> fc : Continuous f
  simp only [div_eq_mul_inv,mul_assoc]
  --> ⊢ Integrable (fun x => z * (‖L x - c‖⁻¹ * f x ^ 2)) μ
  refine (((hardy a h L c e he).1.add (isq fc h)).mono' (Measurable.aestronglyMeasurable (by fun_prop)) (.of_forall fun x => ?_)).const_mul z
  --> x : E  ⊢ ‖‖L x - c‖⁻¹ * f x ^ 2‖ ≤ ((fun x => f x ^ 2 / ‖L x - c‖ ^ 2) + fun x => f x ^ 2) x
  rw [Real.norm_of_nonneg (by positivity)]
  --> ⊢ ‖L x - c‖⁻¹ * f x ^ 2 ≤ ((fun x => f x ^ 2 / ‖L x - c‖ ^ 2) + fun x => f x ^ 2) x
  simp only [Pi.add_apply,div_eq_mul_inv,← inv_pow]
  --> ⊢ ‖L x - c‖⁻¹ * f x ^ 2 ≤ f x ^ 2 * ‖L x - c‖⁻¹ ^ 2 + f x ^ 2
  nlinarith [sq_nonneg (f x*(‖L x-c‖⁻¹-1/2)),sq_nonneg (f x)]
end
def SF : Submodule ℝ (Space→ℝ) := ⟨⟨⟨{f | Sm f},fun {f g} (a:Sm f) (b:Sm g) => a.add b⟩,show Sm (fun _:Space => 0) from contDiff_const⟩,fun c f (a:Sm f) => a.const_smul c⟩
lemma sm (f:SF) : Sm f.1 := f.2
@[fun_prop] lemma sfc (f:SF) : Continuous f.1 := (sm f).continuous
class CM (μ:Measure Space) : Prop extends IsFiniteMeasure μ where
  k : ∃ K,IsCompact K ∧ ∀ᵐ x∂μ,x∈K
lemma ci {μ} [h:CM μ] {f:Space→ℝ} (c:Continuous f := by fun_prop) : Integrable f μ := by
  obtain ⟨K,a,b⟩ := h.k
  --> K : Set Space;  a : IsCompact K;  b : ∀ᵐ (x : Space) ∂μ, x ∈ K
  rw [← Measure.restrict_eq_self_of_ae_mem b]; /-> ⊢ Integrable f (μ.restrict K) -/ exact c.continuousOn.integrableOn_compact a
section
variable (μ:Measure Space) [CM μ] (X:Fin 3→C(Space,Space))
def II : SF→ₗ[ℝ]SF→ₗ[ℝ]ℝ := mkB (fun f g => ∫ x,f.1 x*g.1 x∂μ) (by simp [mul_comm])
  (fun u v w => by simp [add_mul];exact integral_add ci ci) (by simp [mul_assoc,integral_const_mul])
def QQ : SF→ₗ[ℝ]SF→ₗ[ℝ]ℝ := mkB (fun f g => ∑ j,∫ x,DD f.1 x (X j x)*DD g.1 x (X j x)∂μ) (by simp [mul_comm])
  (fun u v w => by
    --> ⊢ ∑ j, ∫ (x : Space), DD (↑(u + v)) x ((X j) x) * DD (↑w) x ((X j) x) ∂μ = ∑ j, ∫ (x : Space), DD (↑u) x ((X j) x) * DD (↑w) x ((X j) x) ∂μ + ∑ j, ∫ (x : Space), DD (↑v) x ((X j) x) * DD (↑w) x ((X j) x) ∂μ
    rw [← sum_add_distrib];congr! 1 with j
    --> j : Fin 3;  a✝ : j ∈ univ
    --> ⊢ ∫ (x : Space), DD (↑(u + v)) x ((X j) x) * DD (↑w) x ((X j) x) ∂μ = ∫ (x : Space), DD (↑u) x ((X j) x) * DD (↑w) x ((X j) x) ∂μ + ∫ (x : Space), DD (↑v) x ((X j) x) * DD (↑w) x ((X j) x) ∂μ
    refine Eq.trans ?_ (integral_add (ci (.mul (sm u).cD (sm w).cD)) (ci (.mul (sm v).cD (sm w).cD)))
    --> ⊢ … = ∫ (a : Space), DD (↑u) a ((X j) a) * DD (↑w) a ((X j) a) + DD (↑v) a ((X j) a) * DD (↑w) a ((X j) a) ∂μ
    simp [Pi.add_def,Dadd (sm u).d (sm v).d,add_mul])
  (fun c u v => by simp [Pi.smul_def,Dmul (differentiable_const c) (sm u).d,Dc,mul_assoc,integral_const_mul,mul_sum])
lemma IIe (f g) : II μ f g=∫ x,f.1 x*g.1 x∂μ := rfl
lemma QQe (f g) : QQ μ X f g=∑ j,∫ x,DD f.1 x (X j x)*DD g.1 x (X j x)∂μ := rfl
lemma IIs (f g) : II μ f g=II μ g f := by simp [IIe,mul_comm]
lemma QQs (f g) : QQ μ X f g=QQ μ X g f := by simp [QQe,mul_comm]
lemma IIp (f) : 0≤II μ f f := integral_nonneg fun _ => mul_self_nonneg _
lemma QQp (f) : 0≤QQ μ X f f := by rw [QQe];/-> ⊢ 0 ≤ ∑ j, ∫ (x : Space), DD (↑f) x ((X j) x) * DD (↑f) x ((X j) x) ∂μ -/ exact sum_nonneg fun _ _ => integral_nonneg fun _ => mul_self_nonneg _
def mon (c:Fin 3→SF) (a:ℕ×ℕ×ℕ) : SF := ⟨fun x => (c 0).1 x^a.1*(c 1).1 x^a.2.1*(c 2).1 x^a.2.2,(((sm _).pow _).mul ((sm _).pow _)).mul ((sm _).pow _)⟩
lemma weak (g m r:SF) (d:Fin 3→Space→ℝ) (sd:∀ j,Sm (d j)) (h1:∀ j x,DD m.1 x (X j x)=d j x)
  (h2:∀ᵐ x∂μ,r.1 x= -∑ j,DD (d j) x (X j x)) (h3:∀ j,∫ x,DD (fun x => g.1 x*d j x) x (X j x)∂μ=0) : QQ μ X g m=II μ g r := by
  have i (j) : Integrable (fun x => g.1 x*DD (d j) x (X j x)) μ := ci ((sfc g).mul (sd j).cD)
  rw [IIe,integral_congr_ae (h2.mono fun x h => congrArg (g.1 x*·) h)]
  --> ⊢ ((QQ μ X) g) m = ∫ (a : Space), ↑g a * -∑ j, DD (d j) a ((X j) a) ∂μ
  simp only [QQe,h1,mul_neg,mul_sum,integral_neg]
  --> ⊢ ∑ x, ∫ (x_1 : Space), DD (↑g) x_1 ((X x) x_1) * d x x_1 ∂μ = -∫ (a : Space), ∑ i, ↑g a * DD (d i) a ((X i) a) ∂μ
  rw [integral_finset_sum _ fun j _ => i j,← sum_neg_distrib]; congr! 1 with j
  --> j : Fin 3;  a✝ : j ∈ univ
  --> ⊢ ∫ (x : Space), DD (↑g) x ((X j) x) * d j x ∂μ = -∫ (a : Space), ↑g a * DD (d j) a ((X j) a) ∂μ
  have := h3 j
  --> this : ∫ (x : Space), DD (fun x => ↑g x * d j x) x ((X j) x) ∂μ = 0
  simp only [Dmul (sm g).d (sd j).d,mul_comm (d j _)] at this
  --> this : ∫ (x : Space), ↑g x * DD (d j) x ((X j) x) + DD (↑g) x ((X j) x) * d j x ∂μ = 0
  rw [integral_add (i j) (by exact ci (.mul (sm g).cD (sd j).continuous))] at this; /-> this : ∫ (a : Space), ↑g a * DD (d j) a ((X j) a) ∂μ + ∫ (a : Space), DD (↑g) a ((X j) a) * d j a ∂μ = 0 -/ linarith
lemma poinc (c:Fin 3→SF) (K:Set Space) (hK:IsCompact K) (ae:∀ᵐ x∂μ,x∈K) (inj:∀ x∈K,∀ y∈K,(∀ i,(c i).1 x=(c i).1 y) → x=y)
  (lam:ℕ×ℕ×ℕ→ℝ) (st:StrictMono lam) (k:ℝ)
  (h:∀ (a b d:ℕ) g,QQ μ X g (mon c (a,b,d))=II μ g (lam (a,b,d)•mon c (a,b,d)-k•(((a:ℝ)*(a-1))•mon c (a-2,b,d)+((b:ℝ)*(b-1))•mon c (a,b-2,d)+((d:ℝ)*(d-1))•mon c (a,b,d-2))))
  (E:ℝ) (hE:0<E) (f:SF) (hf:∀ a,lam a<E → II μ f (mon c a)=0) : E*II μ f f≤QQ μ X f f := by
  have T := triang (II μ) (QQ μ X) (IIs μ) (QQs μ X) (IIp μ) (QQp μ X) (mon c) lam (fun a => a.1+a.2.1+a.2.2) (by
    --> ⊢ ∀ (a : ℕ × ℕ × ℕ), ∃ r ∈ Submodule.span ℝ (mon c '' {b | b.1 + b.2.1 + b.2.2 < a.1 + a.2.1 + a.2.2 ∧ lam b < lam a}), ∀ (g : ↥SF), ((QQ μ X) g) (mon c a) = lam a * ((II μ) g) (mon c a) - ((II μ) g) r
    rintro ⟨a,b,d⟩
    --> a b d : ℕ
    --> ⊢ ∃ r ∈ Submodule.span ℝ (mon c '' {b_1 | b_1.1 + b_1.2.1 + b_1.2.2 < (a, b, d).1 + (a, b, d).2.1 + (a, b, d).2.2 ∧ lam b_1 < lam (a, b, d)}), ∀ (g : ↥SF), ((QQ μ X) g) (mon c (a, b, d)) = lam (a, b, d) * ((II μ) g) (mon c (a, b, d)) - ((II μ) g) r
    refine ⟨_,?_,fun g => (h a b d g).trans ((map_sub _ _ _).trans (congrArg (· - _) (map_smul _ _ _)))⟩
    --> ⊢ k • ((↑a * (↑a - 1)) • mon c (a - 2, b, d) + (↑b * (↑b - 1)) • mon c (a, b - 2, d) + (↑d * (↑d - 1)) • mon c (a, b, d - 2)) ∈ …
    have z (S:Submodule ℝ SF) (n:ℕ) (m) (h:2≤ n → m∈S) : ((n:ℝ)*(n-1))•m∈S := by
      rcases n with _|_|n
      --> h : 2 ≤ 0 → m ∈ S  ⊢ (↑0 * (↑0 - 1)) • m ∈ S
      · simp
      --> h : 2 ≤ 0 + 1 → m ∈ S  ⊢ (↑(0 + 1) * (↑(0 + 1) - 1)) • m ∈ S
      · simp
      --> h : 2 ≤ n + 1 + 1 → m ∈ S  ⊢ (↑(n + 1 + 1) * (↑(n + 1 + 1) - 1)) • m ∈ S
      exact S.smul_mem _ (h (by omega))
    refine Submodule.smul_mem _ _ (add_mem (add_mem ?_ ?_) ?_) <;>
      exact z _ _ _ fun h => Submodule.subset_span ⟨_,⟨by dsimp only;omega,st (by simp [Prod.lt_iff];omega)⟩,rfl⟩) E hE f hf
  --> T : ∀ p ∈ Submodule.span ℝ (Set.range (mon c)), E * (2 * ((II μ) f) p - ((II μ) p) p) ≤ ((QQ μ X) f) f
  have := isCompact_iff_compactSpace.1 hK
  --> this : CompactSpace ↑K
  let C (f:SF) : C(K,ℝ) := ⟨fun x => f.1 x,(sfc f).comp continuous_subtype_val⟩
  let A := Algebra.adjoin ℝ (Set.range fun i => C (c i))
  have sep : A.SeparatesPoints := by
    intro x y n
    --> x y : ↑K;  n : x ≠ y  ⊢ ∃ f ∈ (fun f => ⇑f) '' ↑A, f x ≠ f y
    obtain ⟨i,hi⟩ := not_forall.1 (mt (inj x x.2 y y.2) (Subtype.coe_ne_coe.2 n))
    --> i : Fin 3;  hi : ¬↑(c i) ↑x = ↑(c i) ↑y
    exact ⟨_,⟨C (c i),Algebra.subset_adjoin ⟨i,rfl⟩,rfl⟩,hi⟩
  have sp (g) (hg:g∈A.toSubmodule) : ∃ p∈Submodule.span ℝ (Set.range (mon c)),C p=g := by
    rw [Algebra.adjoin_eq_span] at hg
    --> hg : g ∈ Submodule.span ℝ ↑(Submonoid.closure (Set.range fun i => C (c i)))
    induction hg using Submodule.span_induction with
    | mem g hg =>
      --> hg : g ∈ ↑(Submonoid.closure (Set.range fun i => C (c i)))
      obtain ⟨a,rfl⟩ := Submonoid.mem_closure_range_iff_of_fintype.1 hg
      --> a : Fin 3 → ℕ;  hg : ∏ i, C (c i) ^ a i ∈ ↑(Submonoid.closure (Set.range fun i => C (c i)))
      --> ⊢ ∃ p ∈ Submodule.span ℝ (Set.range (mon c)), C p = ∏ i, C (c i) ^ a i
      exact ⟨_,Submodule.subset_span ⟨(a 0,a 1,a 2),rfl⟩,by rw [Fin.prod_univ_three];/-> ⊢ C (mon c (a 0, a 1, a 2)) = C (c 0) ^ a 0 * C (c 1) ^ a 1 * C (c 2) ^ a 2 -/ rfl⟩
    --> ⊢ ∃ p ∈ Submodule.span ℝ (Set.range (mon c)), C p = 0
    | zero => exact ⟨0,zero_mem _,rfl⟩
    --> hx✝ : x✝ ∈ Submodule.span ℝ ↑(Submonoid.closure (Set.range fun i => C (c i)))
    --> hy✝ : y✝ ∈ Submodule.span ℝ ↑(Submonoid.closure (Set.range fun i => C (c i)))
    --> a : ∃ p ∈ Submodule.span ℝ (Set.range (mon c)), C p = x✝
    --> b : ∃ p ∈ Submodule.span ℝ (Set.range (mon c)), C p = y✝
    --> ⊢ ∃ p ∈ Submodule.span ℝ (Set.range (mon c)), C p = x✝ + y✝
    | add _ _ _ _ a b => obtain ⟨p,a,rfl⟩ := a;obtain ⟨q,b,rfl⟩ := b;/-> p : ↥SF;  a : p ∈ Submodule.span ℝ (Set.range (mon c));  hx✝ : C p ∈ Submodule.span ℝ ↑(Submonoid.closure (Set.range fun i => C (c i)));  q : ↥SF;  b : q ∈ Submodule.span ℝ (Set.range (mon c));  hy✝ : C q ∈ Submodule.span ℝ ↑(Submonoid.closure (Set.range fun i => C (c i)))  ⊢ ∃ p_1 ∈ Submodule.span ℝ (Set.range (mon c)), C p_1 = C p + C q -/ exact ⟨p+q,add_mem a b,rfl⟩
    --> t : ℝ;  hx✝ : x✝ ∈ Submodule.span ℝ ↑(Submonoid.closure (Set.range fun i => C (c i)))
    --> a : ∃ p ∈ Submodule.span ℝ (Set.range (mon c)), C p = x✝
    --> ⊢ ∃ p ∈ Submodule.span ℝ (Set.range (mon c)), C p = t • x✝
    | smul t _ _ a => obtain ⟨p,a,rfl⟩ := a;/-> p : ↥SF;  a : p ∈ Submodule.span ℝ (Set.range (mon c));  hx✝ : C p ∈ Submodule.span ℝ ↑(Submonoid.closure (Set.range fun i => C (c i)))  ⊢ ∃ p_1 ∈ Submodule.span ℝ (Set.range (mon c)), C p_1 = t • C p -/ exact ⟨t•p,Submodule.smul_mem _ _ a,rfl⟩
  have z (e:ℝ) (he:0<e) : E*(II μ f f-μ.real .univ*e^2)≤QQ μ X f f := by
    obtain ⟨g,hg⟩ := ContinuousMap.exists_mem_subalgebra_near_continuous_of_separatesPoints A sep (C f) (C f).2 e he
    --> g : ↥A;  hg : ∀ (x : ↑K), ‖↑g x - (C f) x‖ < e
    obtain ⟨p,a,b⟩ := sp g g.2
    --> p : ↥SF;  a : p ∈ Submodule.span ℝ (Set.range (mon c));  b : C p = ↑g
    refine le_trans (mul_le_mul_of_nonneg_left ?_ hE.le) (T p a)
    --> ⊢ ((II μ) f) f - μ.real Set.univ * e ^ 2 ≤ 2 * ((II μ) f) p - ((II μ) p) p
    have : II μ (p-f) (p-f)≤∫ _,e^2∂μ := by
      refine integral_mono_ae (ci ((sfc _).mul (sfc _))) ci (ae.mono fun x hx => ?_)
      --> x : Space;  hx : x ∈ K  ⊢ (fun x => ↑(p - f) x * ↑(p - f) x) x ≤ (fun x => e ^ 2) x
      have : |C p ⟨x,hx⟩-f.1 x|<e := by rw [b];/-> ⊢ |↑g ⟨x, hx⟩ - ↑f x| < e -/ exact hg ⟨x,hx⟩
      exact (sq _).symm.le.trans (sq_le_sq' (abs_lt.1 this).1.le (abs_lt.1 this).2.le)
    --> this : ((II μ) (p - f)) (p - f) ≤ ∫ (x : Space), e ^ 2 ∂μ
    simp [IIs μ p f] at this; /-> this : ((II μ) p) p ≤ μ.real Set.univ * e ^ 2 + (((II μ) f) p - ((II μ) f) f) + ((II μ) f) p -/ linarith
  have l : Continuous fun e:ℝ => E*(II μ f f-μ.real .univ*e^2) := by fun_prop
  simpa using le_of_tendsto (l.continuousWithinAt (s:=.Ioi 0) (x:=0)) (eventually_nhdsWithin_of_forall z)
end
def sg : Measure Space := (volume:Measure Space).toSphere.map Subtype.val
lemma emb : MeasurableEmbedding (Subtype.val : Metric.sphere (0:Space) 1→Space) := .subtype_coe Metric.isClosed_sphere.measurableSet
lemma sg1 : ∀ᵐ x∂sg,‖x‖=1 := emb.ae_map_iff.2 (.of_forall (by simp))
instance : CM sg := {toIsFiniteMeasure:=by unfold sg;infer_instance, k:=⟨_,isCompact_sphere 0 1,by simpa using sg1⟩}
lemma sgp : 0<sg.real .univ := by
  rw [sg,map_measureReal_apply emb.measurable .univ];simp;/-> ⊢ 0 < volume.real (Metric.ball 0 1) -/ exact ENNReal.toReal_pos (Metric.measure_ball_pos _ _ one_pos).ne' measure_ball_lt_top.ne
lemma polar {f:Space→ℝ} (h:Integrable f) : IntegrableOn (fun r:ℝ => r^2*∫ w,f (r•w)∂sg) (.Ioi 0) ∧ ∫ x,f x=∫ r in Set.Ioi (0:ℝ),r^2*∫ w,f (r•w)∂sg := …  -- left out, as it's proved elsewhere
abbrev ee (k:Fin 3) : Space := EuclideanSpace.single k 1
def rot (j:Fin 3) : C(Space,Space) := ⟨fun x => x j•ee (j+1)-x (j+1)•ee j,by fun_prop⟩
lemma n2 (x:Space) : ‖x‖^2=x 0^2+x 1^2+x 2^2 := by simp [EuclideanSpace.norm_sq_eq,Fin.sum_univ_three]
lemma sibp {f:Space→ℝ} (s:Sm f) (j) : ∫ x,DD f x (rot j x)∂sg=0 := by
  let F (r:ℝ) := ∫ w,DD f (r•w) (rot j (r•w))∂sg
  have c : Continuous F := by
    obtain ⟨K,a,b⟩ := CM.k (μ:=sg)
    --> K : Set Space;  a : IsCompact K;  b : ∀ᵐ (x : Space) ∂sg, x ∈ K
    unfold F;rw [← Measure.restrict_eq_self_of_ae_mem b]
    --> ⊢ Continuous fun r => ∫ (w : Space) in K, DD f (r • w) ((rot j) (r • w)) ∂sg
    exact continuous_parametric_integral_of_continuous (s.cD (a:=fun p:ℝ×Space => p.1•p.2) (b:=fun p => rot j (p.1•p.2))) a
  suffices F 1=0 by simpa [F] using this
  by_contra n
  --> n : ¬F 1 = 0  ⊢ False
  obtain ⟨e,e0,he⟩ := Metric.eventually_nhds_iff.1 (((show Continuous fun t => F √t*F 1 by fun_prop).tendsto 1).eventually_const_lt (u:=0) (by simpa using n))
  --> e : ℝ;  e0 : e > 0;  he : ∀ ⦃y : ℝ⦄, dist y 1 < e → 0 < F √y * F 1
  let b : ContDiffBump (1:ℝ) := ⟨e/2,e,by linarith,by linarith⟩
  let B (x:Space) := b (‖x‖^2)
  have sB : Sm B := b.contDiff.comp (contDiff_norm_sq ℝ)
  have cB : HasCompactSupport B := .intro (isCompact_closedBall 0 (1+e)) fun x hx => b.zero_of_le_dist (le_trans (by simp at hx;show e≤‖x‖^2-1;nlinarith) (le_abs_self _))
  have dB (x) : DD B x (rot j x)=0 := by
    unfold B;simp only [n2]
    --> ⊢ DD (fun x => ↑b (x.ofLp 0 ^ 2 + x.ofLp 1 ^ 2 + x.ofLp 2 ^ 2)) x ((rot j) x) = 0
    rw [Dcomp (h:=b) (by fun_prop) (Sm.d b.contDiff _).hasDerivAt]
    --> ⊢ deriv (↑b) … * DD (fun x => x.ofLp 0 ^ 2 + x.ofLp 1 ^ 2 + x.ofLp 2 ^ 2) x ((rot j) x) = 0
    apply mul_eq_zero_of_right
    --> ⊢ DD (fun x => x.ofLp 0 ^ 2 + x.ofLp 1 ^ 2 + x.ofLp 2 ^ 2) x ((rot j) x) = 0
    simp (disch:=fun_prop) only [Dadd,Dpow,Dx];/-> ⊢ ↑2 * x.ofLp 0 ^ (2 - 1) * ((rot j) x).ofLp 0 + ↑2 * x.ofLp 1 ^ (2 - 1) * ((rot j) x).ofLp 1 + ↑2 * x.ofLp 2 ^ (2 - 1) * ((rot j) x).ofLp 2 = 0 -/ fin_cases j <;> simp [rot] <;> ring
  have sH : Sm fun x => f x*B x := s.mul sB
  let G (k) (x:Space) := x k*(f x*B x)
  have sG (k) : Sm (G k) := .mul (by fun_prop) sH
  have cG (k) : HasCompactSupport (G k) := cB.mul_left.mul_left
  have eq (x) : DD f x (rot j x)*B x=DD (G j) x (ee (j+1))-DD (G (j+1)) x (ee j) := by
    have := Dmul s.d sB.d (x:=x) (v:=rot j x)
    --> this : DD (fun x => f x * B x) x ((rot j) x) = f x * DD B x ((rot j) x) + B x * DD f x ((rot j) x)
    rw [dB] at this
    --> this : DD (fun x => f x * B x) x ((rot j) x) = f x * 0 + B x * DD f x ((rot j) x)
    rw [Dmul (f:=fun x:Space => x j) (by fun_prop) sH.d,Dmul (f:=fun x:Space => x (j+1)) (by fun_prop) sH.d,Dx,Dx]
    --> ⊢ DD f x ((rot j) x) * B x = x.ofLp j * DD (fun x => f x * B x) x (ee (j + 1)) + f x * B x * (ee (j + 1)).ofLp j - (x.ofLp (j + 1) * DD (fun x => f x * B x) x (ee j) + f x * B x * (ee j).ofLp (j + 1))
    simp [DD,rot] at this ⊢;linarith
  obtain ⟨i,p⟩ := polar (f:=fun x => DD f x (rot j x)*B x) (icm s.cD sB.continuous cB)
  --> i : IntegrableOn (fun r => r ^ 2 * ∫ (w : Space), DD f (r • w) ((rot j) (r • w)) * B (r • w) ∂sg) (Set.Ioi 0) volume
  --> p : ∫ (x : Space), DD f x ((rot j) x) * B x = ∫ (r : ℝ) in Set.Ioi 0, r ^ 2 * ∫ (w : Space), DD f (r • w) ((rot j) (r • w)) * B (r • w) ∂sg
  have q (r:ℝ) : ∫ w,DD f (r•w) (rot j (r•w))*B (r•w)∂sg=F r*b (r^2) := by
    rw [← integral_mul_const];/-> ⊢ … = ∫ (a : Space), DD f (r • a) ((rot j) (r • a)) * ↑b (r ^ 2) ∂sg -/ exact integral_congr_ae (sg1.mono fun w h => by simp [B,norm_smul,h])
  simp only [q] at i p
  --> i : IntegrableOn (fun r => r ^ 2 * (F r * ↑b (r ^ 2))) (Set.Ioi 0) volume
  --> p : ∫ (x : Space), DD f x ((rot j) x) * B x = ∫ (r : ℝ) in Set.Ioi 0, r ^ 2 * (F r * ↑b (r ^ 2))
  simp only [eq] at p
  --> p : ∫ (x : Space), DD (G j) x (ee (j + 1)) - DD (G (j + 1)) x (ee j) = …
  rw [integral_sub (iD (sG _) (cG _) _) (iD (sG _) (cG _) _),ibp (sG _) (cG _),ibp (sG _) (cG _)] at p
  --> p : 0 - 0 = ∫ (r : ℝ) in Set.Ioi 0, r ^ 2 * (F r * ↑b (r ^ 2))
  have z := (setIntegral_eq_zero_iff_of_nonneg_ae (ae_restrict_of_forall_mem measurableSet_Ioi fun r hr => by
    --> r : ℝ;  hr : r ∈ Set.Ioi 0  ⊢ 0 r ≤ r ^ 2 * (F r * ↑b (r ^ 2)) * F 1
    show 0≤ r^2*(F r*b (r^2))*F 1
    by_cases h:dist (r^2) 1<e
    --> h : dist (r ^ 2) 1 < e
    · have := he h;rw [Real.sqrt_sq (le_of_lt hr)] at this
      --> this : 0 < F r * F 1
      linarith [mul_nonneg (mul_nonneg this.le (sq_nonneg r)) (b.nonneg' (r^2))]
    --> h : ¬dist (r ^ 2) 1 < e
    · simp [b.zero_of_le_dist (not_lt.1 h)]) (i.mul_const (F 1))).1 (by rw [integral_mul_const,← p];/-> ⊢ (0 - 0) * F 1 = 0 -/ simp)
  --> z : (fun x => x ^ 2 * (F x * ↑b (x ^ 2)) * F 1) =ᵐ[volume.restrict (Set.Ioi 0)] 0
  have bc := b.continuous
  --> bc : Continuous ↑b
  have := Measure.eqOn_open_of_ae_eq z isOpen_Ioi (by fun_prop) continuousOn_const (x:=1) (by simp)
  --> this : (fun x => x ^ 2 * (F x * ↑b (x ^ 2)) * F 1) 1 = 0 1
  simp [n,b.one_of_mem_closedBall (Metric.mem_closedBall_self b.rIn_pos.le)] at this
def cx (i:Fin 3) : SF := ⟨fun x => x i,by show ContDiff ℝ (⊤:ℕ∞) (_:Space→ℝ);/-> ⊢ ContDiff ℝ ↑⊤ fun x => x.ofLp i -/ fun_prop⟩
def ls (a:ℕ×ℕ×ℕ) : ℝ := (a.1+a.2.1+a.2.2:ℕ)*((a.1+a.2.1+a.2.2:ℕ)+1)
lemma sweak (a b d:ℕ) (g) : QQ sg rot g (mon cx (a,b,d))=II sg g (ls (a,b,d)•mon cx (a,b,d)-(1:ℝ)•(((a:ℝ)*(a-1))•mon cx (a-2,b,d)+((b:ℝ)*(b-1))•mon cx (a,b-2,d)+((d:ℝ)*(d-1))•mon cx (a,b,d-2))) := by
  let p : Fin 3→Space→ℝ := ![fun x => a*x 0^(a-1)*x 1^b*x 2^d,fun x => b*x 0^a*x 1^(b-1)*x 2^d,fun x => d*x 0^a*x 1^b*x 2^(d-1)]
  have s (j) : Sm fun x:Space => x j*p (j+1) x-x (j+1)*p j x := by fin_cases j <;> simp [p,Sm] <;> fun_prop
  refine weak _ _ _ _ _ _ s (fun j x => ?_) (sg1.mono fun x hx => ?_) fun j => sibp ((sm g).mul (s j)) j
  --> j : Fin 3;  x : Space
  --> ⊢ DD (↑(mon cx (a, b, d))) x ((rot j) x) = x.ofLp j * p (j + 1) x - x.ofLp (j + 1) * p j x
  · simp (disch:=fun_prop) only [mon,cx,Dmul,Dpow,Dx];/-> ⊢ x.ofLp 0 ^ a * x.ofLp 1 ^ b * (↑d * x.ofLp 2 ^ (d - 1) * ((rot j) x).ofLp 2) + x.ofLp 2 ^ d * (x.ofLp 0 ^ a * (↑b * x.ofLp 1 ^ (b - 1) * ((rot j) x).ofLp 1) + x.ofLp 1 ^ b * (↑a * x.ofLp 0 ^ (a - 1) * ((rot j) x).ofLp 0)) = … -/ fin_cases j <;> simp [p,rot] <;> ring
  --> x : Space;  hx : ‖x‖ = 1
  --> ⊢ ↑… x = -∑ j, DD (fun x => x.ofLp j * p (j + 1) x - x.ofLp (j + 1) * p j x) x ((rot j) x)
  · have z (u:SF) : (1:ℝ)•u=(x 0^2+x 1^2+x 2^2)•u := by rw [← n2,hx,one_pow]
    rw [z]
    --> ⊢ ↑(ls (a, b, d) • mon cx (a, b, d) - (x.ofLp 0 ^ 2 + x.ofLp 1 ^ 2 + x.ofLp 2 ^ 2) • …) x = …
    simp [Fin.sum_univ_three,p,mon,cx,ls]
    simp (disch:=fun_prop) only [Dmul,Dpow,Dx,Dsub,Dc]
    simp [rot]
    rcases a with _|_|a <;> rcases b with _|_|b <;> rcases d with _|_|d <;> simp <;> ring
def cube : Set Space := {x | ∀ i,|x i|≤4.8}
lemma cubeE : WithLp.toLp 2 ⁻¹' cube=Set.Icc (fun _ => -4.8) (fun _ => 4.8) := by ext x;/-> x : (i : Fin 3) → (fun x => ℝ) i  ⊢ x ∈ WithLp.toLp 2 ⁻¹' cube ↔ x ∈ Set.Icc (fun x => -4.8) fun x => 4.8 -/ simp [cube,abs_le,Pi.le_def,forall_and]
lemma cubeK : IsCompact cube := (EuclideanSpace.equiv (Fin 3) ℝ).symm.toHomeomorph.isCompact_preimage.1 (by show IsCompact (WithLp.toLp 2 ⁻¹' cube);rw [cubeE];/-> ⊢ IsCompact (Set.Icc (fun x => -4.8) fun x => 4.8) -/ exact isCompact_Icc)
def bx : Measure Space := volume.restrict cube
instance : CM bx := {toIsFiniteMeasure:=isFiniteMeasure_restrict.2 cubeK.measure_ne_top,k:=⟨_,cubeK,ae_restrict_mem cubeK.measurableSet⟩}
lemma bibp {f:Space→ℝ} (s:Sm f) (j) (h:∀ x:Space,x j=4.8 ∨ x j= -4.8 → f x=0) : ∫ x,DD f x (ee j)∂bx=0 := by
  rw [bx,← (PiLp.volume_preserving_toLp (Fin 3)).setIntegral_preimage_emb (MeasurableEquiv.toLp 2 _).measurableEmbedding,cubeE]
  --> ⊢ ∫ (x : Fin 3 → ℝ) in Set.Icc (fun x => -4.8) fun x => 4.8, DD f (WithLp.toLp 2 x) (ee j) ∂volume = 0
  let L := (EuclideanSpace.equiv (Fin 3) ℝ).symm.toContinuousLinearMap
  have e (x) : ∑ i,((if i=j then (1:ℝ) else 0)•(fderiv ℝ f (L x)).comp L) (Pi.single i 1)=DD f (WithLp.toLp 2 x) (ee j) := by
    rw [Fintype.sum_eq_single j (by simp +contextual)];simp;/-> ⊢ (fderiv ℝ f (L x)) (L (Pi.single j 1)) = DD f (WithLp.toLp 2 x) (ee j) -/ rfl
  have := integral_divergence_of_hasFDerivAt_off_countable' (n:=2) (fun _ => -4.8) (fun _ => 4.8) (fun _ => by norm_num) (fun i x => (if i=j then (1:ℝ) else 0)*f (L x)) (fun i x => (if i=j then (1:ℝ) else 0)•(fderiv ℝ f (L x)).comp L) ∅ (by simp)
    (fun i => by have := s.continuous;fun_prop) (fun x _ i => ((s.d _).hasFDerivAt.comp x L.hasFDerivAt).const_mul _) (by simp only [e];/-> ⊢ IntegrableOn (fun x => DD f (WithLp.toLp 2 x) (ee j)) (Set.Icc (fun x => -4.8) fun x => 4.8) volume -/ exact Continuous.integrableOn_Icc s.cD)
  simp only [e] at this
  --> this : ∫ (x : Fin (2 + 1) → ℝ) in Set.Icc (fun x => -4.8) fun x => 4.8, DD f (WithLp.toLp 2 x) (ee j) = ∑ i, ((∫ (x : Fin 2 → ℝ) in Set.Icc ((fun x => -4.8) ∘ i.succAbove) ((fun x => 4.8) ∘ i.succAbove), (if i = j then 1 else 0) * f (L (i.insertNth 4.8 x))) - ∫ (x : Fin 2 → ℝ) in Set.Icc ((fun x => -4.8) ∘ i.succAbove) ((fun x => 4.8) ∘ i.succAbove), (if i = j then 1 else 0) * f (L (i.insertNth (-4.8) x)))
  refine this.trans (sum_eq_zero fun i _ => ?_)
  --> i : Fin (2 + 1);  x✝ : i ∈ univ
  --> ⊢ (∫ (x : Fin 2 → ℝ) in Set.Icc ((fun x => -4.8) ∘ i.succAbove) ((fun x => 4.8) ∘ i.succAbove), (if i = j then 1 else 0) * f (L (i.insertNth 4.8 x))) - ∫ (x : Fin 2 → ℝ) in Set.Icc ((fun x => -4.8) ∘ i.succAbove) ((fun x => 4.8) ∘ i.succAbove), (if i = j then 1 else 0) * f (L (i.insertNth (-4.8) x)) = 0
  by_cases q:i=j
  --> q : i = j
  · subst q
    --> h : ∀ (x : Space), x.ofLp i = 4.8 ∨ x.ofLp i = -4.8 → f x = 0
    --> e : ∀ (x : Fin 3 → ℝ), ∑ i_1, ((if i_1 = i then 1 else 0) • fderiv ℝ f (L x) ∘SL L) (Pi.single i_1 1) = DD f (WithLp.toLp 2 x) (ee i)
    --> this : ∫ (x : Fin (2 + 1) → ℝ) in …, DD f (WithLp.toLp 2 x) (ee i) = ∑ i_1, ((∫ (x : Fin 2 → ℝ) in Set.Icc ((fun x => -4.8) ∘ i_1.succAbove) ((fun x => 4.8) ∘ i_1.succAbove), (if i_1 = i then 1 else 0) * f (L (i_1.insertNth 4.8 x))) - ∫ (x : Fin 2 → ℝ) in Set.Icc ((fun x => -4.8) ∘ i_1.succAbove) ((fun x => 4.8) ∘ i_1.succAbove), (if i_1 = i then 1 else 0) * f (L (i_1.insertNth (-4.8) x)))
    --> ⊢ (∫ (x : Fin 2 → ℝ) in …, (if i = i then 1 else 0) * f (L (i.insertNth 4.8 x))) - ∫ (x : Fin 2 → ℝ) in …, (if i = i then 1 else 0) * f (L (i.insertNth (-4.8) x)) = 0
    simp [fun x => h (L (i.insertNth 4.8 x)) (.inl (by simp [L])),fun x => h (L (i.insertNth (-4.8) x)) (.inr (by simp [L]))]
  --> q : ¬i = j
  · simp [q]
def ax (j:Fin 3) : C(Space,Space) := .const _ (ee j)
lemma boxc (n:ℕ) : Cod (n^3) fun f => 0.107*(n:ℝ)^2*II bx f f≤QQ bx ax f f := by
  obtain ⟨k,hk⟩ : ∃ k:ℝ,k*4.8=Real.pi/2 := ⟨Real.pi/9.6,by ring⟩
  have k0 : 0.3272<k := by linarith [Real.pi_gt_d4]
  have k2 : 0.107<k^2 := by nlinarith
  let c (i:Fin 3) : SF := ⟨fun x => Real.sin (k*x i),by show ContDiff ℝ (⊤:ℕ∞) (_:Space→ℝ);/-> i : Fin 3  ⊢ ContDiff ℝ ↑⊤ fun x => Real.sin (k * x.ofLp i) -/ fun_prop⟩
  refine ⟨Fin n×Fin n×Fin n,inferInstance,fun a => (II bx).flip (mon c (a.1,a.2.1,a.2.2)),by simp [pow_three],fun f hf => ?_⟩
  --> f : ↥SF
  --> hf : ∀ (i : Fin n × Fin n × Fin n), ((fun a => (II bx).flip (mon c (↑a.1, ↑a.2.1, ↑a.2.2))) i) f = 0
  --> ⊢ (fun f => 0.107 * ↑n ^ 2 * ((II bx) f) f ≤ ((QQ bx ax) f) f) f
  rcases n.eq_zero_or_pos with rfl|n0
  --> hf : ∀ (i : Fin 0 × Fin 0 × Fin 0), ((fun a => (II bx).flip (mon c (↑a.1, ↑a.2.1, ↑a.2.2))) i) f = 0
  --> ⊢ 0.107 * ↑0 ^ 2 * ((II bx) f) f ≤ ((QQ bx ax) f) f
  · simpa using QQp _ _ _
  --> n0 : n > 0  ⊢ 0.107 * ↑n ^ 2 * ((II bx) f) f ≤ ((QQ bx ax) f) f
  refine poinc bx ax c cube cubeK (ae_restrict_mem cubeK.measurableSet) ?_ (fun a => k^2*(a.1^2+a.2.1^2+a.2.2^2:ℕ)) ?_ (k^2) ?_ _ (by positivity) f ?_
  --> ⊢ ∀ x ∈ cube, ∀ y ∈ cube, (∀ (i : Fin 3), ↑(c i) x = ↑(c i) y) → x = y
  · intro x hx y hy h;ext i
    --> x : Space;  hx : x ∈ cube;  y : Space;  hy : y ∈ cube;  h : ∀ (i : Fin 3), ↑(c i) x = ↑(c i) y
    --> i : Fin 3  ⊢ x.ofLp i = y.ofLp i
    have z (t:ℝ) (h:|t|≤4.8) : k*t∈Set.Icc (-(Real.pi/2)) (Real.pi/2) := by rw [abs_le] at h;/-> h : -4.8 ≤ t ∧ t ≤ 4.8 -/ constructor <;> nlinarith
    exact mul_left_cancel₀ (by linarith) (Real.injOn_sin (z _ (hx i)) (z _ (hy i)) (h i))
  --> ⊢ StrictMono fun a => k ^ 2 * ↑(a.1 ^ 2 + a.2.1 ^ 2 + a.2.2 ^ 2)
  · rintro ⟨a,b,d⟩ ⟨e,g,i⟩ h
    --> a b d e g i : ℕ;  h : (a, b, d) < (e, g, i)
    --> ⊢ (fun a => …) (a, b, d) < (fun a => k ^ 2 * ↑(a.1 ^ 2 + a.2.1 ^ 2 + a.2.2 ^ 2)) (e, g, i)
    refine mul_lt_mul_of_pos_left (Nat.cast_lt.2 ?_) (by linarith)
    --> ⊢ (a, b, d).1 ^ 2 + (a, b, d).2.1 ^ 2 + (a, b, d).2.2 ^ 2 < (e, g, i).1 ^ 2 + (e, g, i).2.1 ^ 2 + (e, g, i).2.2 ^ 2
    simp only [Prod.mk_lt_mk,Prod.mk_le_mk] at h ⊢
    --> h : a < e ∧ b ≤ g ∧ d ≤ i ∨ a ≤ e ∧ (b < g ∧ d ≤ i ∨ b ≤ g ∧ d < i)
    --> ⊢ a ^ 2 + b ^ 2 + d ^ 2 < e ^ 2 + g ^ 2 + i ^ 2
    rcases h with ⟨p,q,r⟩|⟨p,⟨q,r⟩|⟨q,r⟩⟩ <;> nlinarith only [p,q,r]
  --> ⊢ ∀ (a b d : ℕ) (g : ↥SF), ((QQ bx ax) g) (mon c (a, b, d)) = ((II bx) g) ((k ^ 2 * ↑((a, b, d).1 ^ 2 + (a, b, d).2.1 ^ 2 + (a, b, d).2.2 ^ 2)) • mon c (a, b, d) - k ^ 2 • ((↑a * (↑a - 1)) • mon c (a - 2, b, d) + (↑b * (↑b - 1)) • mon c (a, b - 2, d) + (↑d * (↑d - 1)) • mon c (a, b, d - 2)))
  · intro a b d g
    --> a b d : ℕ;  g : ↥SF
    have ds (i) (x v:Space) : DD (fun x:Space => Real.sin (k*x i)) x v=Real.cos (k*x i)*(k*v i) := by
      rw [Dcomp (by fun_prop) (Real.hasDerivAt_sin _)];simp (disch:=fun_prop) only [Dmul,Dx,Dc];/-> ⊢ Real.cos (k * x.ofLp i) * (k * v.ofLp i + x.ofLp i * 0) = Real.cos (k * x.ofLp i) * (k * v.ofLp i) -/ ring
    have dc (i) (x v:Space) : DD (fun x:Space => Real.cos (k*x i)) x v= -Real.sin (k*x i)*(k*v i) := by
      rw [Dcomp (by fun_prop) (Real.hasDerivAt_cos _)];simp (disch:=fun_prop) only [Dmul,Dx,Dc];/-> ⊢ -Real.sin (k * x.ofLp i) * (k * v.ofLp i + x.ofLp i * 0) = -Real.sin (k * x.ofLp i) * (k * v.ofLp i) -/ ring
    let A : Fin 3→ℝ := ![a,b,d]
    let M (t:ℕ) (j:Fin 3) := mon c (![(a-t,b,d),(a,b-t,d),(a,b,d-t)] j)
    have s (j) : Sm fun x:Space => k*A j*Real.cos (k*x j)*(M 1 j).1 x := .mul (by fun_prop) (sm _)
    refine weak _ _ _ _ _ _ s (fun j x => ?_) (.of_forall fun x => ?_) fun j => bibp ((sm g).mul (s j)) j ?_
    --> j : Fin 3;  x : Space
    --> ⊢ DD (↑(mon c (a, b, d))) x ((ax j) x) = k * A j * Real.cos (k * x.ofLp j) * ↑(M 1 j) x
    · simp (disch:=fun_prop) only [mon,c,Dmul,Dpow,ds];fin_cases j <;> simp [A,M,ax,mon,c] <;> ring
    --> x : Space  ⊢ ↑… x = -∑ j, DD (fun x => k * A j * Real.cos (k * x.ofLp j) * ↑(M 1 j) x) x ((ax j) x)
    · have this (j) : DD (fun x:Space => k*A j*Real.cos (k*x j)*(M 1 j).1 x) x (ax j x)=k^2*(A j*(A j-1)*(M 2 j).1 x-A j^2*(mon c (a,b,d)).1 x) := by
        simp (disch:=fun_prop) only [M,mon,c,Dmul,Dpow,ds,dc,Dc]
        fin_cases j <;> simp [A,ax] <;> [rcases a with _|_|a;rcases b with _|_|b;rcases d with _|_|d] <;> simp <;> ring_nf <;> simp only [Real.cos_sq'] <;> ring
      simp only [this];simp [Fin.sum_univ_three,A,M];ring
    --> j : Fin 3
    --> ⊢ ∀ (x : Space), x.ofLp j = 4.8 ∨ x.ofLp j = -4.8 → ↑g x * (k * A j * Real.cos (k * x.ofLp j) * ↑(M 1 j) x) = 0
    · rintro x (h|h) <;> simp [h,hk]
  --> ⊢ ∀ (a : ℕ × ℕ × ℕ), k ^ 2 * ↑(a.1 ^ 2 + a.2.1 ^ 2 + a.2.2 ^ 2) < 0.107 * ↑n ^ 2 → ((II bx) f) (mon c a) = 0
  · rintro ⟨a,b,d⟩ h
    --> a b d : ℕ;  h : k ^ 2 * ↑((a, b, d).1 ^ 2 + (a, b, d).2.1 ^ 2 + (a, b, d).2.2 ^ 2) < 0.107 * ↑n ^ 2
    --> ⊢ ((II bx) f) (mon c (a, b, d)) = 0
    have : ((a^2+b^2+d^2:ℕ):ℝ)<n^2 := by by_contra! z;/-> z : ↑n ^ 2 ≤ ↑(a ^ 2 + b ^ 2 + d ^ 2)  ⊢ False -/ nlinarith [sq_nonneg (n:ℝ)]
    norm_cast at this
    --> this : a ^ 2 + b ^ 2 + d ^ 2 < n ^ 2
    have z (a:ℕ) (h:a^2<n^2) : a<n := lt_of_pow_lt_pow_left₀ 2 n.zero_le h
    exact hf (⟨a,z _ (by omega)⟩,⟨b,z _ (by omega)⟩,⟨d,z _ (by omega)⟩)

def mom : ℕ→ℕ×ℕ×ℕ→ℚ
 | 0,_ => 1
 | n+1,(a,b,d) => if a+b+d=0 then 1 else (a*(a-1)*mom n (a-2,b,d)+b*(b-1)*mom n (a,b-2,d)+d*(d-1)*mom n (a,b,d-2))/((a+b+d)*(a+b+d+1))
lemma mome (n a b d) (h:a+b+d≤ n) : II sg (mon cx 0) (mon cx (a,b,d))=mom n (a,b,d)*sg.real .univ := by
  induction n generalizing a b d with
  --> h : a + b + d ≤ 0  ⊢ ((II sg) (mon cx 0)) (mon cx (a, b, d)) = ↑(mom 0 (a, b, d)) * sg.real Set.univ
  | zero => obtain ⟨rfl,rfl,rfl⟩ : a=0∧b=0∧d=0 := by omega
            --> ⊢ ((II sg) (mon cx 0)) (mon cx (0, 0, 0)) = ↑(mom 0 (0, 0, 0)) * sg.real Set.univ
            simp [IIe,mon,mom]
  | succ n ih =>
    --> ih : ∀ (a b d : ℕ), a + b + d ≤ n → ((II sg) (mon cx 0)) (mon cx (a, b, d)) = ↑(mom n (a, b, d)) * sg.real Set.univ
    --> h : a + b + d ≤ n + 1
    --> ⊢ ((II sg) (mon cx 0)) (mon cx (a, b, d)) = ↑(mom (n + 1) (a, b, d)) * sg.real Set.univ
    by_cases z:a+b+d=0
    --> z : a + b + d = 0
    · obtain ⟨rfl,rfl,rfl⟩ : a=0∧b=0∧d=0 := by omega
      --> ⊢ ((II sg) (mon cx 0)) (mon cx (0, 0, 0)) = ↑(mom (n + 1) (0, 0, 0)) * sg.real Set.univ
      simp [IIe,mon,mom]
    --> z : ¬a + b + d = 0
    have w := sweak a b d (mon cx 0)
    --> w : ((QQ sg rot) (mon cx 0)) (mon cx (a, b, d)) = ((II sg) (mon cx 0)) (ls (a, b, d) • mon cx (a, b, d) - 1 • ((↑a * (↑a - 1)) • mon cx (a - 2, b, d) + (↑b * (↑b - 1)) • mon cx (a, b - 2, d) + (↑d * (↑d - 1)) • mon cx (a, b, d - 2)))
    rw [show QQ sg rot (mon cx 0) _=0 by simp [QQe,mon,Dc]] at w
    --> w : 0 = ((II sg) (mon cx 0)) (ls (a, b, d) • mon cx (a, b, d) - 1 • ((↑a * (↑a - 1)) • mon cx (a - 2, b, d) + (↑b * (↑b - 1)) • mon cx (a, b - 2, d) + (↑d * (↑d - 1)) • mon cx (a, b, d - 2)))
    simp only [map_sub,map_add,map_smul,smul_eq_mul,ls] at w
    --> w : 0 = ↑(a + b + d) * (↑(a + b + d) + 1) * ((II sg) (mon cx 0)) (mon cx (a, b, d)) - 1 * (↑a * (↑a - 1) * ((II sg) (mon cx 0)) (mon cx (a - 2, b, d)) + ↑b * (↑b - 1) * ((II sg) (mon cx 0)) (mon cx (a, b - 2, d)) + ↑d * (↑d - 1) * ((II sg) (mon cx 0)) (mon cx (a, b, d - 2)))
    have q (n:ℕ) {x y:ℝ} (h:2≤ n→x=y) : n*(n-1)*x=n*(n-1)*y := by
      rcases n with _|_|n
      --> ih : ∀ (a b d : ℕ), a + b + d ≤ n → ((II sg) (mon cx 0)) (mon cx (a, b, d)) = ↑(mom n (a, b, d)) * sg.real Set.univ
      --> h : 2 ≤ 0 → x = y  ⊢ ↑0 * (↑0 - 1) * x = ↑0 * (↑0 - 1) * y
      · simp
      --> ih : ∀ (a b d : ℕ), a + b + d ≤ n → ((II sg) (mon cx 0)) (mon cx (a, b, d)) = ↑(mom n (a, b, d)) * sg.real Set.univ
      --> h : 2 ≤ 0 + 1 → x = y  ⊢ ↑(0 + 1) * (↑(0 + 1) - 1) * x = ↑(0 + 1) * (↑(0 + 1) - 1) * y
      · simp
      --> h : 2 ≤ n + 1 + 1 → x = y
      --> ⊢ ↑(n + 1 + 1) * (↑(n + 1 + 1) - 1) * x = ↑(n + 1 + 1) * (↑(n + 1 + 1) - 1) * y
      rw [h (by omega)]
    rw [q a fun _ => ih (a-2) b d (by omega),q b fun _ => ih a (b-2) d (by omega),q d fun _ => ih a b (d-2) (by omega)] at w
    --> w : 0 = … - 1 * (↑a * (↑a - 1) * (↑(mom n (a - 2, b, d)) * sg.real Set.univ) + ↑b * (↑b - 1) * (↑(mom n (a, b - 2, d)) * sg.real Set.univ) + ↑d * (↑d - 1) * (↑(mom n (a, b, d - 2)) * sg.real Set.univ))
    rw [mom,if_neg z];push_cast at w ⊢
    --> w : 0 = (↑a + ↑b + ↑d) * (↑a + ↑b + ↑d + 1) * … - …
    --> ⊢ … = (↑a * (↑a - 1) * ↑(mom n (a - 2, b, d)) + ↑b * (↑b - 1) * ↑(mom n (a, b - 2, d)) + ↑d * (↑d - 1) * ↑(mom n (a, b, d - 2))) / ((↑a + ↑b + ↑d) * (↑a + ↑b + ↑d + 1)) * sg.real Set.univ
    have : (a+b+d:ℝ)≠0 := by exact_mod_cast z
    field_simp;/-> ⊢ … * (↑a + ↑b + ↑d) * (↑a + ↑b + ↑d + 1) = … * sg.real Set.univ -/ linarith
def ex : Fin 9→Fin 3→ℕ×ℕ×ℕ := ![fun _ => (0,0,0),fun _ => (1,0,0),fun _ => (0,1,0),fun _ => (0,0,1),fun _ => (1,1,0),fun _ => (1,0,1),fun _ => (0,1,1),![(2,0,0),(0,2,0),(0,0,2)],![(2,0,0),(0,2,0),(0,0,2)]]
def co (a:Fin 9) : Fin 3→ℚ := if a=7 then ![1,-1,0] else if a=8 then ![1,1,-2] else ![1,0,0]
def la : Fin 9→ℕ := ![0,1,1,1,2,2,2,2,2]
def Y0 (a:Fin 9) : SF := ∑ t,(co a t:ℝ)•mon cx (ex a t)
lemma harm : ∃ Y:Fin 9→SF,(∀ a b,II sg (Y a) (Y b)=if a=b then 1 else 0) ∧ (∀ a g,QQ sg rot g (Y a)=(la a*(la a+1))*II sg (Y a) g) ∧ ∀ f,(∀ a,II sg (Y a) f=0) → 12*II sg f f≤QQ sg rot f f := by
  let G (a b) := ∑ s,co b s*∑ t,co a t*mom 4 (ex a t+ex b s)
  have g : ∀ a b,0<G a a ∧ (a≠b→G a b=0) := by decide +kernel
  have dg : ∀ a t,(ex a t).1+(ex a t).2.1+(ex a t).2.2≤2 := by decide
  have m (a b t s) : II sg (mon cx (ex a t)) (mon cx (ex b s))=mom 4 (ex a t+ex b s)*sg.real .univ := by
    refine Eq.trans ?_ (mome 4 _ _ _ (by have := dg a t;have := dg b s;/-> this✝ : (ex a t).1 + (ex a t).2.1 + (ex a t).2.2 ≤ 2;  this : (ex b s).1 + (ex b s).2.1 + (ex b s).2.2 ≤ 2  ⊢ (ex a t).1 + (ex b s).1 + ((ex a t).2.1 + (ex b s).2.1) + ((ex a t).2.2 + (ex b s).2.2) ≤ 4 -/ omega))
    --> ⊢ … = ((II sg) (mon cx 0)) (mon cx ((ex a t).1 + (ex b s).1, (ex a t).2.1 + (ex b s).2.1, (ex a t).2.2 + (ex b s).2.2))
    simp only [IIe,mon];congr 1;ext x;simp;/-> x : Space  ⊢ ↑(cx 0) x ^ (ex a t).1 * ↑(cx 1) x ^ (ex a t).2.1 * ↑(cx 2) x ^ (ex a t).2.2 * (↑(cx 0) x ^ (ex b s).1 * ↑(cx 1) x ^ (ex b s).2.1 * ↑(cx 2) x ^ (ex b s).2.2) = ↑(cx 0) x ^ ((ex a t).1 + (ex b s).1) * ↑(cx 1) x ^ ((ex a t).2.1 + (ex b s).2.1) * ↑(cx 2) x ^ ((ex a t).2.2 + (ex b s).2.2) -/ ring
  have e (a b) : II sg (Y0 a) (Y0 b)=G a b*sg.real .univ := by
    simp [Y0,G,m,sum_mul,mul_assoc]
  have p (a) : 0<(G a a:ℝ)*sg.real .univ := mul_pos (by exact_mod_cast (g a a).1) sgp
  have w (a f) : QQ sg rot f (Y0 a)=(la a*(la a+1))*II sg (Y0 a) f := by
    rw [IIs];/-> ⊢ ((QQ sg rot) f) (Y0 a) = ↑(la a) * (↑(la a) + 1) * ((II sg) f) (Y0 a) -/ fin_cases a <;> simp [Y0,Fin.sum_univ_three,co,ex,la,sweak,ls,-Prod.mk_zero_zero,-Prod.mk_one_one] <;> ring
  refine ⟨fun a => (√(G a a*sg.real .univ))⁻¹•Y0 a,fun a b => ?_,fun a f => ?_,fun f h => ?_⟩
  --> a b : Fin 9
  --> ⊢ ((II sg) ((fun a => (√(↑(G a a) * sg.real Set.univ))⁻¹ • Y0 a) a)) ((fun a => (√(↑(G a a) * sg.real Set.univ))⁻¹ • Y0 a) b) = if a = b then 1 else 0
  · simp only [map_smul,LinearMap.smul_apply,smul_eq_mul,e]
    --> ⊢ (√(↑(G b b) * sg.real Set.univ))⁻¹ * ((√(↑(G a a) * sg.real Set.univ))⁻¹ * (↑(G a b) * sg.real Set.univ)) = if a = b then 1 else 0
    split_ifs with h
    --> h : a = b
    --> ⊢ (√(↑(G b b) * sg.real Set.univ))⁻¹ * ((√(↑(G a a) * sg.real Set.univ))⁻¹ * (↑(G a b) * sg.real Set.univ)) = 1
    · rw [h,← mul_assoc,← mul_inv,Real.mul_self_sqrt (p b).le,inv_mul_cancel₀ (p b).ne']
    --> h : ¬a = b
    --> ⊢ (√(↑(G b b) * sg.real Set.univ))⁻¹ * ((√(↑(G a a) * sg.real Set.univ))⁻¹ * (↑(G a b) * sg.real Set.univ)) = 0
    · simp [(g a b).2 h]
  --> a : Fin 9;  f : ↥SF
  --> ⊢ ((QQ sg rot) f) ((fun a => (√(↑(G a a) * sg.real Set.univ))⁻¹ • Y0 a) a) = ↑(la a) * (↑(la a) + 1) * ((II sg) ((fun a => (√(↑(G a a) * sg.real Set.univ))⁻¹ • Y0 a) a)) f
  · simp only [map_smul,LinearMap.smul_apply,smul_eq_mul,w];/-> ⊢ (√(↑(G a a) * sg.real Set.univ))⁻¹ * (↑(la a) * (↑(la a) + 1) * ((II sg) (Y0 a)) f) = ↑(la a) * (↑(la a) + 1) * ((√(↑(G a a) * sg.real Set.univ))⁻¹ * ((II sg) (Y0 a)) f) -/ ring
  --> f : ↥SF;  h : ∀ (a : Fin 9), ((II sg) ((fun a => (√(↑(G a a) * sg.real Set.univ))⁻¹ • Y0 a) a)) f = 0
  have k (a) : II sg f (Y0 a)=0 := by
    have := h a;rw [IIs,map_smul] at this
    --> this : (√(↑(G a a) * sg.real Set.univ))⁻¹ • ((II sg) f) (Y0 a) = 0
    exact (mul_eq_zero.1 this).resolve_left (inv_ne_zero (Real.sqrt_pos.2 (p a)).ne')
  have r : II sg f (mon cx (2,0,0)+mon cx (0,2,0)+mon cx (0,0,2))=II sg f (mon cx (0,0,0)) := by
    rw [IIe,IIe];/-> ⊢ ∫ (x : Space), ↑f x * ↑… x ∂sg = ∫ (x : Space), ↑f x * ↑(mon cx (0, 0, 0)) x ∂sg -/ exact integral_congr_ae (sg1.mono fun x h => by simp [mon,cx,← n2,h])
  simp only [map_add] at r
  --> r : ((II sg) f) (mon cx (2, 0, 0)) + ((II sg) f) (mon cx (0, 2, 0)) + ((II sg) f) (mon cx (0, 0, 2)) = ((II sg) f) (mon cx (0, 0, 0))
  refine poinc sg rot cx _ (isCompact_sphere 0 1) (by simpa using sg1) (fun x _ y _ h => PiLp.ext h) ls ?_ 1 sweak 12 (by norm_num) f ?_
  --> ⊢ StrictMono ls
  · rintro ⟨a,b,d⟩ ⟨e,g,i⟩ h
    --> a b d e g i : ℕ;  h : (a, b, d) < (e, g, i)  ⊢ ls (a, b, d) < ls (e, g, i)
    simp only [Prod.mk_lt_mk,Prod.mk_le_mk] at h
    --> h : a < e ∧ b ≤ g ∧ d ≤ i ∨ a ≤ e ∧ (b < g ∧ d ≤ i ∨ b ≤ g ∧ d < i)
    have : a+b+d<e+g+i := by omega
    simp only [ls];norm_cast;/-> ⊢ (a + b + d) * (a + b + d + 1) < (e + g + i) * (e + g + i + 1) -/ exact Nat.mul_lt_mul'' this (by omega)
  --> ⊢ ∀ (a : ℕ × ℕ × ℕ), ls a < 12 → ((II sg) f) (mon cx a) = 0
  rintro ⟨a,b,d⟩ h
  --> a b d : ℕ;  h : ls (a, b, d) < 12  ⊢ ((II sg) f) (mon cx (a, b, d)) = 0
  simp only [ls] at h;norm_cast at h
  --> h : (a + b + d) * (a + b + d + 1) < 12
  have l : a+b+d<3 := by nlinarith only [h]
  simp [Fin.forall_fin_succ,Y0,Fin.sum_univ_three,co,ex,-Prod.mk_zero_zero,-Prod.mk_one_one] at k
  obtain ⟨_,_,_,_,_,_,_,_,_⟩ := k
  --> left✝⁷ : ((II sg) f) (mon cx (0, 0, 0)) = 0;  left✝⁶ : ((II sg) f) (mon cx (1, 0, 0)) = 0
  --> left✝⁵ : ((II sg) f) (mon cx (0, 1, 0)) = 0;  left✝⁴ : ((II sg) f) (mon cx (0, 0, 1)) = 0
  --> left✝³ : ((II sg) f) (mon cx (1, 1, 0)) = 0;  left✝² : ((II sg) f) (mon cx (1, 0, 1)) = 0
  --> left✝¹ : ((II sg) f) (mon cx (0, 1, 1)) = 0
  --> left✝ : ((II sg) f) (mon cx (2, 0, 0)) + -((II sg) f) (mon cx (0, 2, 0)) = 0
  --> right✝ : ((II sg) f) (mon cx (2, 0, 0)) + ((II sg) f) (mon cx (0, 2, 0)) + -(2 * ((II sg) f) (mon cx (0, 0, 2))) = 0
  obtain ⟨_,_,_⟩ : a<3∧b<3∧d<3 := by omega
  interval_cases a <;> interval_cases b <;> interval_cases d <;> first | omega | linarith
lemma dpar {f g:ℝ→Space→ℝ} (a:Continuous (uncurry f)) (b:Continuous (uncurry g)) (d:∀ r w,HasDerivAt (f · w) (g r w) r) (r) : HasDerivAt (fun r => ∫ w,f r w∂sg) (∫ w,g r w∂sg) r := by
  obtain ⟨K,k,ae⟩ := CM.k (μ:=sg)
  --> K : Set Space;  k : IsCompact K;  ae : ∀ᵐ (x : Space) ∂sg, x ∈ K
  obtain ⟨M,h⟩ := ((isCompact_closedBall r 1).prod k).exists_bound_of_continuousOn b.continuousOn
  --> M : ℝ;  h : ∀ x ∈ Metric.closedBall r 1 ×ˢ K, ‖uncurry g x‖ ≤ M
  exact (hasDerivAt_integral_of_dominated_loc_of_deriv_le (bound:=fun _ => M) (Metric.closedBall_mem_nhds r one_pos) (.of_forall fun r => (a.uncurry_left r).aestronglyMeasurable) (ci (a.uncurry_left r)) (b.uncurry_left r).aestronglyMeasurable (ae.mono fun w hw s hs => h (s,w) ⟨hs,hw⟩) ci (.of_forall fun w r _ => d r w)).2
def gr (f:Space→ℝ) (x) := ∑ k,DD f x (ee k)^2
def sl (c i) := (yr c i-yl c i)/0.00003303125
def PP (c i) (r:ℝ) := ck c*r*(yl c i+(r-rr i)*sl c i)
def P' (c i) (r:ℝ) := ck c*(yl c i+(r-rr i)*sl c i+r*sl c i)
lemma rrs (i) : rr (i+1)=rr i+0.00003303125 := by simp [rr,add_mul]
lemma rr0 (i) : 0≤ rr i := by unfold rr;/-> ⊢ 0 ≤ ↑i * 3303125e-11 -/ positivity
lemma rrm : Monotone rr := monotone_nat_of_le_succ fun i => by rw [rrs];/-> ⊢ rr i ≤ rr i + 3303125e-11 -/ linarith
lemma ricc (F:Facts) {c i} (hc:c<nc) (hi:i<64000) (k:0≤ ck c) {r} (h1:rr i≤ r) (h2:r≤ rr (i+1)) (A B C:ℝ) (a:0≤A) (q:∀ y:ℝ,0≤ y^2*A-2*y*r*B+r^2*C) {E} (hE:E≤ cE c) :
  P' c i r*A+PP c i r*(2*B)≤ ck c*r^2*C+(r^2*(W (cA c) i-E)-ZZ (cA c)*r+ck c*(cl c*(cl c+1)))*A := by
  obtain ⟨u,v⟩ := (F.2.2.2.2.2.2.1 c hc).2.2 i hi
  --> u : ric c (rr i) (yl c i) ((yr c i - yl c i) / 3303125e-11) + 3303125e-11 ^ 2 * |W (cA c) i - cE c| ≤ rr i ^ 2 * (W (cA c) i - cE c)
  --> v : ric c (rr (i + 1)) (yr c i) ((yr c i - yl c i) / 3303125e-11) + 3303125e-11 ^ 2 * |W (cA c) i - cE c| ≤ rr (i + 1) ^ 2 * (W (cA c) i - cE c)
  have e : yr c i=yl c i+0.00003303125*sl c i := by unfold sl;/-> ⊢ yr c i = yl c i + 3303125e-11 * ((yr c i - yl c i) / 3303125e-11) -/ ring
  rw [← sl] at u v;rw [e] at v;rw [rrs] at v h2
  --> h2 : r ≤ rr i + 3303125e-11
  --> u : ric c (rr i) (yl c i) (sl c i) + 3303125e-11 ^ 2 * |W (cA c) i - cE c| ≤ rr i ^ 2 * (W (cA c) i - cE c)
  --> v : ric c (rr i + 3303125e-11) (yl c i + 3303125e-11 * sl c i) (sl c i) + … ≤ (rr i + 3303125e-11) ^ 2 * (W (cA c) i - cE c)
  have : ric c r (yl c i+(r-rr i)*sl c i) (sl c i)≤ r^2*(W (cA c) i-E) := by
    unfold ric at *
    --> u : ck c * (yl c i + rr i * sl c i + yl c i ^ 2 - ↑(cl c) * (↑(cl c) + 1)) + ZZ (cA c) * rr i + … ≤ rr i ^ 2 * (W (cA c) i - cE c)
    --> v : ck c * (yl c i + 3303125e-11 * sl c i + (rr i + 3303125e-11) * sl c i + (yl c i + 3303125e-11 * sl c i) ^ 2 - ↑(cl c) * (↑(cl c) + 1)) + ZZ (cA c) * (rr i + 3303125e-11) + … ≤ …
    --> ⊢ ck c * (yl c i + (r - rr i) * sl c i + r * sl c i + (yl c i + (r - rr i) * sl c i) ^ 2 - ↑(cl c) * (↑(cl c) + 1)) + ZZ (cA c) * r ≤ r ^ 2 * (W (cA c) i - E)
    have x := sub_nonneg.2 h1;have y := sub_nonneg.2 h2
    --> x : 0 ≤ r - rr i;  y : 0 ≤ rr i + 3303125e-11 - r
    have z : (r-rr i)*(rr i+0.00003303125-r)≤0.00003303125^2 := by nlinarith only [x,y]
    linarith [mul_le_mul_of_nonneg_left u y,mul_le_mul_of_nonneg_left v x,mul_nonneg (mul_nonneg x y) (mul_nonneg k (sq_nonneg (sl c i))),mul_le_mul_of_nonneg_left (le_abs_self (W (cA c) i-cE c)) (mul_nonneg x y),mul_le_mul_of_nonneg_left z (abs_nonneg (W (cA c) i-cE c)),mul_le_mul_of_nonneg_left hE (sq_nonneg r)]
  unfold ric at this;unfold PP P'
  --> this : ck c * (yl c i + (r - rr i) * sl c i + r * sl c i + (yl c i + (r - rr i) * sl c i) ^ 2 - ↑(cl c) * (↑(cl c) + 1)) + ZZ (cA c) * r ≤ r ^ 2 * (W (cA c) i - E)
  --> ⊢ ck c * (yl c i + (r - rr i) * sl c i + r * sl c i) * A + ck c * r * (yl c i + (r - rr i) * sl c i) * (2 * B) ≤ …
  linarith [mul_le_mul_of_nonneg_left this a,mul_nonneg k (q (yl c i+(r-rr i)*sl c i))]
lemma radial (F:Facts) (A:ℕ) (z:Space) (κ E:ℝ) (k0:0≤κ) (c:ℕ→ℕ) (hc:∀ l<4,c l<nc ∧ cA (c l)=A ∧ cl (c l)=l ∧ ck (c l)=κ ∧ E≤ cE (c l)) (c3:cn (c 3)=0)
  (V:Space→ℝ) (cV:∀ r:ℝ,Integrable (fun w => V (z+r•w)) sg ∨ ¬(0<r∧r≤2.114))
  (hV:∀ i<64000,∀ x,rr i≤‖x-z‖→‖x-z‖≤ rr (i+1)→W A i-ZZ A/‖x-z‖≤V x) :
  Cod (cn (c 0)+3*cn (c 1)+5*cn (c 2)) fun f:SF => Integrable (fun x => κ*gr f.1 x+(V x-E)*f.1 x^2) → 0≤∫ x in Metric.ball z 2.114,(κ*gr f.1 x+(V x-E)*f.1 x^2) := by
  obtain ⟨Y,o,w,po⟩ := harm
  --> Y : Fin 9 → ↥SF;  o : ∀ (a b : Fin 9), ((II sg) (Y a)) (Y b) = if a = b then 1 else 0
  --> w : ∀ (a : Fin 9) (g : ↥SF), ((QQ sg rot) g) (Y a) = ↑(la a) * (↑(la a) + 1) * ((II sg) (Y a)) g
  --> po : ∀ (f : ↥SF), (∀ (a : Fin 9), ((II sg) (Y a)) f = 0) → 12 * ((II sg) f) f ≤ ((QQ sg rot) f) f
  let U (r:ℝ) : SF→ₗ[ℝ]SF := ⟨⟨fun f => ⟨fun w => f.1 (z+r•w),(sm f).comp (f:=fun w => z+r•w) (by fun_prop)⟩,fun _ _ => rfl⟩,fun _ _ => rfl⟩
  let J (l) := (range 64000).filter fun i => yr (c l) i<yl (c l) (i+1)
  have hJ (l) (h:l<4) : #(J l)≤ cn (c l) := by rw [card_filter];/-> ⊢ (∑ i ∈ range 64000, if yr (c l) i < yl (c l) (i + 1) then 1 else 0) ≤ cn (c l) -/ exact (F.2.2.2.2.2.2.1 _ (hc l h).1).2.1
  have mJ (l i) (hl:l<4) (h:i<64000) (n:i∉J l) : PP (c l) (i+1) (rr (i+1))≤PP (c l) i (rr (i+1)) := by
    simp only [J,mem_filter,mem_range,h,true_and,not_lt] at n
    --> n : yl (c l) (i + 1) ≤ yr (c l) i
    refine mul_le_mul_of_nonneg_left ?_ (mul_nonneg ((hc l hl).2.2.2.1 ▸ k0) (rr0 _))
    --> ⊢ yl (c l) (i + 1) + (rr (i + 1) - rr (i + 1)) * sl (c l) (i + 1) ≤ yl (c l) i + (rr (i + 1) - rr i) * sl (c l) i
    simp only [rrs,sl,sub_self,zero_mul,add_sub_cancel_left];rw [mul_div_cancel₀ _ (by norm_num)];/-> ⊢ yl (c l) (i + 1) + 0 ≤ yl (c l) i + (yr (c l) i - yl (c l) i) -/ linarith
  clear_value J
  have l4 : ∀ a,la a<4 := by decide
  refine ⟨Σ a:Fin 9,J (la a),inferInstance,fun p => (II sg (Y p.1)).comp (U (rr (p.2+1))),?_,fun f hf int => ?_⟩
  --> ⊢ Fintype.card ((a : Fin 9) × ↥(J (la a))) ≤ cn (c 0) + 3 * cn (c 1) + 5 * cn (c 2)
  · simp only [Fintype.card_sigma,Fintype.card_coe]
    --> ⊢ ∑ x, #(J (la x)) ≤ cn (c 0) + 3 * cn (c 1) + 5 * cn (c 2)
    refine (sum_le_sum fun a _ => hJ _ (l4 a)).trans ?_
    --> ⊢ ∑ i, cn (c (la i)) ≤ cn (c 0) + 3 * cn (c 1) + 5 * cn (c 2)
    simp [Fin.sum_univ_succ,la];/-> ⊢ cn (c 0) + (cn (c 1) + (cn (c 1) + (cn (c 1) + (cn (c 2) + (cn (c 2) + (cn (c 2) + (cn (c 2) + cn (c 2)))))))) ≤ … -/ omega
  --> f : ↥SF
  --> hf : ∀ (i : (a : Fin 9) × ↥(J (la a))), ((fun p => (II sg) (Y p.fst) ∘ₗ U (rr (↑p.snd + 1))) i) f = 0
  --> int : Integrable (fun x => κ * gr (↑f) x + (V x - E) * ↑f x ^ 2) volume
  let D (r:ℝ) : SF := ⟨fun w => DD f.1 (z+r•w) w,(((sm f).fderiv_right (m:=(⊤:ℕ∞)) (by simp)).comp (f:=fun w => z+r•w) (by fun_prop)).clm_apply contDiff_id⟩
  have d0 (r w) : HasDerivAt (fun r => (U r f).1 w) ((D r).1 w) r := ((sm f).d _).hasFDerivAt.comp_hasDerivAt r (by simpa using ((hasDerivAt_id r).smul_const w).const_add z)
  have cU : Continuous fun p:ℝ×Space => (U p.1 f).1 p.2 := (sfc f).comp (by fun_prop)
  have cD : Continuous fun p:ℝ×Space => (D p.1).1 p.2 := (sm f).cD
  have d1 (a r) : HasDerivAt (fun r => II sg (Y a) (U r f)) (II sg (Y a) (D r)) r :=
    dpar (f:=fun r w => (Y a).1 w*(U r f).1 w) (g:=fun r w => (Y a).1 w*(D r).1 w) ((sfc _).snd'.mul cU) ((sfc _).snd'.mul cD) (fun r w => (d0 r w).const_mul _) r
  have d2 (r) : HasDerivAt (fun r => II sg (U r f) (U r f)) (2*II sg (U r f) (D r)) r := by
    rw [IIe,← integral_const_mul]
    --> ⊢ HasDerivAt (fun r => ((II sg) ((U r) f)) ((U r) f)) (∫ (a : Space), 2 * (↑((U r) f) a * ↑(D r) a) ∂sg) r
    exact dpar (f:=fun r w => (U r f).1 w*(U r f).1 w) (g:=fun r w => 2*((U r f).1 w*(D r).1 w)) (cU.mul cU) (by exact (cU.mul cD).const_mul 2) (fun r w => ((d0 r w).mul (d0 r w)).congr_deriv (by ring)) r
  let R (u:SF) := u-∑ a,II sg (Y a) u•Y a
  have Ro (a u) : II sg (Y a) (R u)=0 := by simp [R,o]
  have RI (u v) : II sg (R u) (R v)=II sg u v-∑ a,II sg (Y a) u*II sg (Y a) v := by
    conv_lhs => arg 2;unfold R
    --> ⊢ ((II sg) (R u)) (v - ∑ a, ((II sg) (Y a)) v • Y a) = …
    simp [IIs sg (R u),Ro];/-> ⊢ ((II sg) v) (R u) = ((II sg) u) v - ∑ a, ((II sg) (Y a)) u * ((II sg) (Y a)) v -/ simp [R,IIs sg v]
  have RQ (u) : QQ sg rot (R u) (R u)=QQ sg rot u u-∑ a,II sg (Y a) u*((la a*(la a+1))*II sg (Y a) u) := by
    conv_lhs => arg 2;unfold R
    --> ⊢ ((QQ sg rot) (R u)) (u - ∑ a, ((II sg) (Y a)) u • Y a) = …
    simp [w,Ro,QQs sg rot (R u) u];/-> ⊢ ((QQ sg rot) u) (R u) = … -/ simp [R,w]
  let Φ (i r) := PP (c 3) i r*II sg (R (U r f)) (R (U r f))+∑ a,PP (c (la a)) i r*II sg (Y a) (U r f)^2
  let Ψ (i r) := (P' (c 3) i r*II sg (R (U r f)) (R (U r f))+PP (c 3) i r*(2*II sg (R (U r f)) (R (D r))))+∑ a,(P' (c (la a)) i r*II sg (Y a) (U r f)^2+PP (c (la a)) i r*(2*(II sg (Y a) (U r f)*II sg (Y a) (D r))))
  have dP (c i r) : HasDerivAt (PP c i) (P' c i r) r := (((hasDerivAt_id' r).const_mul (ck c)).mul ((((hasDerivAt_id' r).sub_const _).mul_const _).const_add _)).congr_deriv (by unfold P';/-> hc : ∀ l < 4, c✝ l < nc ∧ cA (c✝ l) = A ∧ cl (c✝ l) = l ∧ ck (c✝ l) = κ ∧ E ≤ cE (c✝ l);  c3 : cn (c✝ 3) = 0;  hJ : ∀ l < 4, #(J l) ≤ cn (c✝ l);  mJ : ∀ (l i : ℕ), l < 4 → i < 64000 → i ∉ J l → PP (c✝ l) (i + 1) (rr (i + 1)) ≤ PP (c✝ l) i (rr (i + 1));  c i : ℕ;  r : ℝ  ⊢ ck c * 1 * (yl c i + (r - rr i) * sl c i) + ck c * r * (1 * sl c i) = ck c * (yl c i + (r - rr i) * sl c i + r * sl c i) -/ ring)
  have dΦ (i r) : HasDerivAt (Φ i) (Ψ i r) r := by
    refine ((dP _ i r).fun_mul ?_).fun_add (.fun_sum fun a _ => (dP _ i r).fun_mul (((d1 a r).fun_pow 2).congr_deriv (by simp;/-> a : Fin 9;  x✝ : a ∈ univ  ⊢ 2 * ((II sg) (Y a)) ((U r) f) * ((II sg) (Y a)) (D r) = 2 * (((II sg) (Y a)) ((U r) f) * ((II sg) (Y a)) (D r)) -/ ring)))
    --> ⊢ HasDerivAt (fun r => ((II sg) (R ((U r) f))) (R ((U r) f))) (2 * ((II sg) (R ((U r) f))) (R (D r))) r
    simp only [RI]
    --> ⊢ HasDerivAt (fun r => ((II sg) ((U r) f)) ((U r) f) - ∑ a, ((II sg) (Y a)) ((U r) f) * ((II sg) (Y a)) ((U r) f)) (2 * (((II sg) ((U r) f)) (D r) - ∑ a, ((II sg) (Y a)) ((U r) f) * ((II sg) (Y a)) (D r))) r
    refine ((d2 r).fun_sub (.fun_sum fun a _ => (d1 a r).fun_mul (d1 a r))).congr_deriv ?_
    --> ⊢ 2 * ((II sg) ((U r) f)) (D r) - ∑ i, (((II sg) (Y i)) (D r) * ((II sg) (Y i)) ((U r) f) + ((II sg) (Y i)) ((U r) f) * ((II sg) (Y i)) (D r)) = 2 * …
    rw [mul_sub,mul_sum];congr 1;/-> ⊢ … = ∑ i, 2 * (((II sg) (Y i)) ((U r) f) * ((II sg) (Y i)) (D r)) -/ exact sum_congr rfl fun _ _ => by ring
  let H (x) := κ*gr f.1 x+(V x-E)*f.1 x^2
  let G (r:ℝ) := r^2*∫ w,H (z+r•w)∂sg
  have iG : IntegrableOn G (.Ici 0) := by rw [integrableOn_Ici_iff_integrableOn_Ioi enorm_ne_top];/-> ⊢ IntegrableOn G (Set.Ioi 0) volume -/ exact (polar (int.comp_add_left z)).1
  have rN : rr 64000=2.114 := by norm_num [rr]
  have le (i) (hi:i<64000) (r) (hr:r∈Set.Ioo (rr i) (rr (i+1))) : Ψ i r≤G r := by
    have r0 := (rr0 i).trans_lt hr.1
    --> r0 : 0 < r
    have rc (l) (hl:l<4) := ricc F (hc l hl).1 hi ((hc l hl).2.2.2.1 ▸ k0) hr.1.le hr.2.le (hE:=(hc l hl).2.2.2.2)
    --> rc : ∀ l < 4, ∀ (A B C : ℝ), 0 ≤ A → (∀ (y : ℝ), 0 ≤ y ^ 2 * A - 2 * y * r * B + r ^ 2 * C) → P' (c l) i r * A + PP (c l) i r * (2 * B) ≤ ck (c l) * r ^ 2 * C + (r ^ 2 * (W (cA (c l)) i - E) - ZZ (cA (c l)) * r + ck (c l) * (↑(cl (c l)) * (↑(cl (c l)) + 1))) * A
    have a1 := rc 3 (by omega) _ (II sg (R (U r f)) (R (D r))) (II sg (R (D r)) (R (D r))) (IIp sg (R (U r f))) fun y => by
      --> y : ℝ
      --> ⊢ 0 ≤ y ^ 2 * ((II sg) (R ((U r) f))) (R ((U r) f)) - 2 * y * r * ((II sg) (R ((U r) f))) (R (D r)) + r ^ 2 * ((II sg) (R (D r))) (R (D r))
      have := IIp sg (y•R (U r f)-r•R (D r));simp [IIs sg (R (D r)) (R (U r f))] at this;/-> this : r * (y * ((II sg) (R ((U r) f))) (R (D r)) - r * ((II sg) (R (D r))) (R (D r))) ≤ y * (y * ((II sg) (R ((U r) f))) (R ((U r) f)) - r * ((II sg) (R ((U r) f))) (R (D r))) -/ linarith
    --> a1 : P' (c 3) i r * ((II sg) (R ((U r) f))) (R ((U r) f)) + PP (c 3) i r * (2 * ((II sg) (R ((U r) f))) (R (D r))) ≤ ck (c 3) * r ^ 2 * ((II sg) (R (D r))) (R (D r)) + (r ^ 2 * (W (cA (c 3)) i - E) - ZZ (cA (c 3)) * r + ck (c 3) * (↑(cl (c 3)) * (↑(cl (c 3)) + 1))) * ((II sg) (R ((U r) f))) (R ((U r) f))
    have a2 := sum_le_sum (s:=univ) fun a _ => rc _ (l4 a) _ (II sg (Y a) (U r f)*II sg (Y a) (D r)) (II sg (Y a) (D r)^2) (sq_nonneg (II sg (Y a) (U r f))) fun y => by linarith [sq_nonneg (y*II sg (Y a) (U r f)-r*II sg (Y a) (D r))]
    --> a2 : ∑ i_1, (P' (c (la i_1)) i r * ((II sg) (Y i_1)) ((U r) f) ^ 2 + PP (c (la i_1)) i r * (2 * (((II sg) (Y i_1)) ((U r) f) * ((II sg) (Y i_1)) (D r)))) ≤ ∑ i_1, (ck (c (la i_1)) * r ^ 2 * ((II sg) (Y i_1)) (D r) ^ 2 + (r ^ 2 * (W (cA (c (la i_1))) i - E) - ZZ (cA (c (la i_1))) * r + ck (c (la i_1)) * (↑(cl (c (la i_1))) * (↑(cl (c (la i_1))) + 1))) * ((II sg) (Y i_1)) ((U r) f) ^ 2)
    simp only [fun a => hc _ (l4 a),hc 3 (by omega)] at a1 a2
    --> a1 : … ≤ κ * r ^ 2 * ((II sg) (R (D r))) (R (D r)) + (r ^ 2 * (W A i - E) - ZZ A * r + κ * (↑3 * (↑3 + 1))) * …
    --> a2 : … ≤ ∑ x, (κ * r ^ 2 * ((II sg) (Y x)) (D r) ^ 2 + (r ^ 2 * (W A i - E) - ZZ A * r + κ * (↑(la x) * (↑(la x) + 1))) * ((II sg) (Y x)) ((U r) f) ^ 2)
    have a3 := mul_le_mul_of_nonneg_left (po (R (U r f)) fun a => Ro a _) k0
    --> a3 : κ * (12 * ((II sg) (R ((U r) f))) (R ((U r) f))) ≤ κ * ((QQ sg rot) (R ((U r) f))) (R ((U r) f))
    refine (add_le_add a1 a2).trans (le_trans (b:=κ*(r^2*II sg (D r) (D r)+QQ sg rot (U r f) (U r f))+r^2*((W A i-ZZ A/r-E)*II sg (U r f) (U r f))) ?_ ?_)
    · rw [← mul_assoc (r^2) (_-E),show r^2*(W A i-ZZ A/r-E)=r^2*(W A i-E)-ZZ A*r by field_simp;/-> ⊢ r * W A i - ZZ A - r * E = r * (W A i - E) - ZZ A -/ ring]
      simp only [RI,RQ,Fin.sum_univ_succ,Fin.sum_univ_zero,Nat.cast_ofNat] at a3 ⊢;linarith only [a3]
    --> ⊢ κ * (r ^ 2 * ((II sg) (D r)) (D r) + ((QQ sg rot) ((U r) f)) ((U r) f)) + r ^ 2 * ((W A i - ZZ A / r - E) * ((II sg) ((U r) f)) ((U r) f)) ≤ G r
    have e : r^2*II sg (D r) (D r)+QQ sg rot (U r f) (U r f)=r^2*∫ w,gr f.1 (z+r•w)∂sg := by
      have i (j) : Integrable (fun x => DD (U r f).1 x (rot j x)*DD (U r f).1 x (rot j x)) sg := ci (.mul (sm _).cD (sm _).cD)
      rw [IIe,QQe,← integral_finset_sum _ fun j _ => i j,← integral_const_mul,← integral_const_mul,← integral_add (by exact (ci ((sfc (D r)).mul (sfc (D r)))).const_mul _) (integrable_finset_sum _ fun j _ => i j)]
      --> ⊢ ∫ (a : Space), r ^ 2 * (↑(D r) a * ↑(D r) a) + ∑ i, DD (↑((U r) f)) a ((rot i) a) * DD (↑((U r) f)) a ((rot i) a) ∂sg = ∫ (a : Space), r ^ 2 * gr (↑f) (z + r • a) ∂sg
      refine integral_congr_ae (sg1.mono fun x hx => ?_)
      --> x : Space;  hx : ‖x‖ = 1  ⊢ (fun a => …) x = (fun a => r ^ 2 * gr (↑f) (z + r • a)) x
      have d (v) : DD (U r f).1 x v=r*DD f.1 (z+r•x) v := (congrArg (· v) (((sm f).d _).hasFDerivAt.comp x (((hasFDerivAt_id (𝕜:=ℝ) x).const_smul r).const_add z)).fderiv).trans (by simp [DD])
      have e : (D r).1 x=DD f.1 (z+r•x) (∑ k,x k•ee k) := congrArg (DD f.1 _) (by ext k;/-> k : Fin 3  ⊢ x.ofLp k = (∑ k, x.ofLp k • ee k).ofLp k -/ fin_cases k <;> simp [Fin.sum_univ_three])
      have n := n2 x;rw [hx] at n
      --> n : 1 ^ 2 = x.ofLp 0 ^ 2 + x.ofLp 1 ^ 2 + x.ofLp 2 ^ 2
      simp only [d,e];simp [gr,DD,rot,Fin.sum_univ_three]
      generalize fderiv ℝ f.1 (z+r•x)=L
      --> L : Space →L[ℝ] ℝ  ⊢ (long)
      linear_combination -r^2*(L (ee 0)^2+L (ee 1)^2+L (ee 2)^2)*n
    have i1 : Integrable (fun w => gr f.1 (z+r•w)) sg := integrable_finset_sum _ fun k _ => ci (.pow (sm f).cD 2)
    have i2 : Integrable (fun w => (V (z+r•w)-E)*f.1 (z+r•w)^2) sg := by
      obtain ⟨K,a,b⟩ := CM.k (μ:=sg)
      --> K : Set Space;  a : IsCompact K;  b : ∀ᵐ (x : Space) ∂sg, x ∈ K
      rw [← Measure.restrict_eq_self_of_ae_mem b]
      --> ⊢ Integrable (fun w => (V (z + r • w) - E) * ↑f (z + r • w) ^ 2) (sg.restrict K)
      exact (((cV r).resolve_right (not_not.2 ⟨r0,hr.2.le.trans (rN ▸ rrm hi)⟩)).sub (integrable_const E)).integrableOn.mul_continuousOn (by fun_prop) a
    have := integral_mono_ae (f:=fun w => (W A i-ZZ A/r-E)*(f.1 (z+r•w)*f.1 (z+r•w))) ci i2 (sg1.mono fun x hx => by
      --> x : Space;  hx : ‖x‖ = 1
      --> ⊢ (fun w => (W A i - ZZ A / r - E) * (↑f (z + r • w) * ↑f (z + r • w))) x ≤ (fun w => (V (z + r • w) - E) * ↑f (z + r • w) ^ 2) x
      have := hV i hi (z+r•x)
      --> this : rr i ≤ ‖z + r • x - z‖ → ‖z + r • x - z‖ ≤ rr (i + 1) → W A i - ZZ A / ‖z + r • x - z‖ ≤ V (z + r • x)
      rw [show ‖z+r•x-z‖=r by simp [norm_smul,hx,r0.le]] at this
      --> this : rr i ≤ r → r ≤ rr (i + 1) → W A i - ZZ A / r ≤ V (z + r • x)
      dsimp only;rw [← sq];gcongr 2;/-> ⊢ W A i - ZZ A / r ≤ V (z + r • x) -/ exact this hr.1.le hr.2.le)
    --> this : ∫ (x : Space), (W A i - ZZ A / r - E) * (↑f (z + r • x) * ↑f (z + r • x)) ∂sg ≤ ∫ (x : Space), (V (z + r • x) - E) * ↑f (z + r • x) ^ 2 ∂sg
    rw [integral_const_mul] at this
    --> this : (W A i - ZZ A / r - E) * ∫ (a : Space), ↑f (z + r • a) * ↑f (z + r • a) ∂sg ≤ …
    change _*II sg (U r f) (U r f)≤_ at this
    --> this : (W A i - ZZ A / r - E) * ((II sg) ((U r) f)) ((U r) f) ≤ …
    simp only [G,H];rw [e,integral_add (i1.const_mul _) i2,integral_const_mul]
    --> ⊢ κ * (r ^ 2 * ∫ (w : Space), gr (↑f) (z + r • w) ∂sg) + … ≤ r ^ 2 * (κ * ∫ (a : Space), gr (↑f) (z + r • a) ∂sg + ∫ (a : Space), (V (z + r • a) - E) * ↑f (z + r • a) ^ 2 ∂sg)
    linarith [mul_le_mul_of_nonneg_left this (sq_nonneg r)]
  have ic (a b) : IntegrableOn G (.Icc (rr a) b) := iG.mono_set fun x h => (rr0 a).trans h.1
  have ii (a b) (h:a≤ b) := (intervalIntegrable_iff_integrableOn_Icc_of_le (f:=G) (rrm h) enorm_ne_top).2 (ic a (rr b))
  --> ii : ∀ (a b : ℕ), a ≤ b → IntervalIntegrable G volume (rr a) (rr b)
  have tel (n) (h:n≤64000) : Φ n (rr n)≤∫ r in rr 0..rr n,G r := by
    induction n with
    --> h : 0 ≤ 64000  ⊢ Φ 0 (rr 0) ≤ ∫ (r : ℝ) in rr 0..rr 0, G r
    | zero => simp [Φ,PP,rr]
    | succ n ih =>
      --> ih : n ≤ 64000 → Φ n (rr n) ≤ ∫ (r : ℝ) in rr 0..rr n, G r;  h : n + 1 ≤ 64000
      --> ⊢ Φ (n + 1) (rr (n + 1)) ≤ ∫ (r : ℝ) in rr 0..rr (n + 1), G r
      have a := intervalIntegral.sub_le_integral_of_hasDeriv_right_of_le (rrm (Nat.le_add_right n 1)) (fun r _ => (dΦ n r).continuousAt.continuousWithinAt) (fun r _ => (dΦ n r).hasDerivWithinAt) (ic _ _) (le n h)
      --> a : Φ n (rr (n + 1)) - Φ n (rr n) ≤ ∫ (y : ℝ) in rr n..rr (n + 1), G y
      rw [← intervalIntegral.integral_add_adjacent_intervals (ii 0 n (by omega)) (ii n (n+1) (by omega))]
      --> ⊢ Φ (n + 1) (rr (n + 1)) ≤ (∫ (x : ℝ) in rr 0..rr n, G x) + ∫ (x : ℝ) in rr n..rr (n + 1), G x
      suffices Φ (n+1) (rr (n+1))≤Φ n (rr (n+1)) by linarith [ih (by omega)]
      refine add_le_add (mul_le_mul_of_nonneg_right (mJ 3 n (by omega) h ?_) (IIp _ _)) (sum_le_sum fun a _ => ?_)
      --> ⊢ n ∉ J 3
      · have := hJ 3 (by omega);simp [c3] at this;/-> this : J 3 = ∅ -/ simp [this]
      --> a : Fin 9;  x✝ : a ∈ univ
      --> ⊢ PP (c (la a)) (n + 1) (rr (n + 1)) * ((II sg) (Y a)) ((U (rr (n + 1))) f) ^ 2 ≤ PP (c (la a)) n (rr (n + 1)) * ((II sg) (Y a)) ((U (rr (n + 1))) f) ^ 2
      by_cases m:n∈J (la a)
      --> m : n ∈ J (la a)
      · have : II sg (Y a) (U (rr (n+1)) f)=0 := hf ⟨a,n,m⟩
        simp [this]
      --> m : n ∉ J (la a)
      exact mul_le_mul_of_nonneg_right (mJ _ n (l4 a) h m) (sq_nonneg _)
  have t := tel _ le_rfl
  --> t : Φ 64000 (rr 64000) ≤ ∫ (r : ℝ) in rr 0..rr 64000, G r
  have y0 (l) (h:l<4) := (F.2.2.2.2.2.2.1 _ (hc l h).1).1
  --> y0 : ∀ l < 4, yl (c l) 64000 = 0
  rw [show Φ 64000 (rr 64000)=0 by simp [Φ,PP,y0,l4],rN,show rr 0=0 by simp [rr],intervalIntegral.integral_of_le (by norm_num),integral_Ioc_eq_integral_Ioo,← Set.Ioi_inter_Iio,← setIntegral_indicator measurableSet_Iio] at t
  --> t : 0 ≤ ∫ (x : ℝ) in Set.Ioi 0, (Set.Iio 2.114).indicator G x ∂volume
  rw [← integral_indicator measurableSet_ball,← integral_add_left_eq_self _ z,(polar ((int.indicator measurableSet_ball).comp_add_left z)).2]
  --> ⊢ 0 ≤ ∫ (r : ℝ) in Set.Ioi 0, r ^ 2 * ∫ (w : Space), (Metric.ball z 2.114).indicator (fun x => …) (z + r • w) ∂sg
  refine t.trans_eq (setIntegral_congr_fun measurableSet_Ioi fun r (hr:0<r) => ?_)
  --> r : ℝ;  hr : 0 < r  ⊢ (Set.Iio 2.114).indicator G r = …
  rw [integral_congr_ae (g:=fun w => if r<2.114 then H (z+r•w) else 0) (sg1.mono fun w h => by simp [Set.indicator,norm_smul,h,abs_of_pos hr,H])]
  --> ⊢ (Set.Iio 2.114).indicator G r = r ^ 2 * ∫ (a : Space), if r < 2.114 then H (z + r • a) else 0 ∂sg
  by_cases h:r<2.114 <;> simp [h,G]

def nu (a:ℕ) : Space := if a=0 then !₂[0,0,-1.753] else !₂[0,0,2.475]
lemma nud : ‖nu 0-nu 1‖=4.228 := by rw [← sq_eq_sq₀ (norm_nonneg _) (by norm_num),n2];simp [nu];/-> ⊢ (-1.753 - 2.475) ^ 2 = 4.228 ^ 2 -/ norm_num
def Uh (a:ℕ) (r s:ℝ) := ∑ j∈range 20,kw j*hub (ph a j r+ph (1-a) j s)
def Vv (x:Space) := Uh 0 ‖x-nu 0‖ ‖x-nu 1‖-24/‖x-nu 0‖-17/‖x-nu 1‖
@[fun_prop] lemma Uc (a) : Continuous fun p:ℝ×ℝ => Uh a p.1 p.2 := by unfold Uh hub ph ov;fun_prop
lemma Va (a) (h:a<2) (x) : Vv x=Uh a ‖x-nu a‖ ‖x-nu (1-a)‖-ZZ a/‖x-nu a‖-ZZ (1-a)/‖x-nu (1-a)‖ := by
  interval_cases a <;> simp [Vv,ZZ,Uh,add_comm];/-> h : 1 < 2  ⊢ ∑ x_1 ∈ range 20, kw x_1 * hub (ph 0 x_1 ‖x - nu 0‖ + ph 1 x_1 ‖x - nu 1‖) - 24 / ‖x - nu 0‖ - 17 / ‖x - nu 1‖ = ∑ x_1 ∈ range 20, kw x_1 * hub (ph 0 x_1 ‖x - nu 0‖ + ph 1 x_1 ‖x - nu 1‖) - 17 / ‖x - nu 1‖ - 24 / ‖x - nu 0‖ -/ ring
lemma tri (a) (h:a<2) (x) : 4.228≤‖x-nu a‖+‖x-nu (1-a)‖ ∧ ‖x-nu (1-a)‖≤‖x-nu a‖+4.228 := by
  have : ‖nu a-nu (1-a)‖=4.228 := by interval_cases a;exact nud;rw [norm_sub_rev];/-> h : 1 < 2  ⊢ ‖nu (1 - 1) - nu 1‖ = 4.228 -/ exact nud
  simp only [← this,← dist_eq_norm];/-> ⊢ dist (nu a) (nu (1 - a)) ≤ dist x (nu a) + dist x (nu (1 - a)) ∧ dist x (nu (1 - a)) ≤ dist x (nu a) + dist (nu a) (nu (1 - a)) -/ exact ⟨dist_triangle_left _ _ _,dist_triangle _ _ _⟩
lemma Um (F:Facts) (a) (h:a<2) {r s r' s':ℝ} (r0:0≤ r) (s0:0≤ s) (hr:r≤ r') (hs:s≤ s') : Uh a r' s'≤Uh a r s := by
  refine sum_le_sum fun j hj => ?_
  --> j : ℕ;  hj : j ∈ range 20
  --> ⊢ kw j * hub (ph a j r' + ph (1 - a) j s') ≤ kw j * hub (ph a j r + ph (1 - a) j s)
  rw [mem_range] at hj
  --> hj : j < 20
  obtain ⟨k,w⟩ := F.1 j (by omega)
  --> k : 0 < ks j;  w : 0 < kw j
  have m (a) (h:a<2) {r s:ℝ} (r0:0≤ r) (hr:r≤ s) : ph a j s≤ ph a j r := by
    refine div_le_div_of_nonneg_right (sum_le_sum fun i hi => ?_) (by unfold nn ov;/-> ⊢ 0 ≤ √(Real.pi / (2 * ks j + 2 * ks j)) ^ 3 * Real.exp (-(2 * ks j * (2 * ks j) / (2 * ks j + 2 * ks j)) * 0 ^ 2) -/ positivity)
    --> i : ℕ;  hi : i ∈ range 14
    --> ⊢ mc a j i * ov (2 * ks j) (mb j i) s ≤ mc a j i * ov (2 * ks j) (mb j i) r
    obtain ⟨p,q⟩ := F.2.2.2.1 j hj i (mem_range.1 hi)
    --> p : 0 < mb j i;  q : ∀ a < 2, 0 ≤ mc a j i
    have := q a h
    --> this : 0 ≤ mc a j i
    simp only [ov,neg_mul];/-> ⊢ mc a j i * (√(Real.pi / (2 * ks j + mb j i)) ^ 3 * Real.exp (-(2 * ks j * mb j i / (2 * ks j + mb j i) * s ^ 2))) ≤ mc a j i * (√(Real.pi / (2 * ks j + mb j i)) ^ 3 * Real.exp (-(2 * ks j * mb j i / (2 * ks j + mb j i) * r ^ 2))) -/ gcongr
  have hm {x y:ℝ} (h:x ≤ y) (p:0 ≤ x) : hub x ≤ hub y := by unfold hub;/-> ⊢ min x 1 * (x - min x 1 / 2) ≤ min y 1 * (y - min y 1 / 2) -/ rcases le_total x 1 with a|a <;> rcases le_total y 1 with b|b <;> simp only [min_eq_left,min_eq_right,a,b] <;> first | linarith | nlinarith [sq_nonneg (x-1)]
  have n (a) (h:a<2) (r) : 0 ≤ ph a j r := by
    have j20 : j<20 := by simp_all only [mem_range]
    refine div_nonneg (sum_nonneg fun l hl => ?_) (by unfold nn ov;positivity)
    --> l : ℕ;  hl : l ∈ range 14  ⊢ 0 ≤ mc a j l * ov (2 * ks j) (mb j l) r
    exact mul_nonneg ((F.2.2.2.1 j j20 l (mem_range.1 hl)).2 a h) (by unfold ov;/-> ⊢ 0 ≤ √(Real.pi / (2 * ks j + mb j l)) ^ 3 * Real.exp (-(2 * ks j * mb j l / (2 * ks j + mb j l)) * r ^ 2) -/ positivity)
  exact mul_le_mul_of_nonneg_left (hm (add_le_add (m a h r0 hr) (m _ (by omega) s0 hs)) (add_nonneg (n _ h _) (n _ (by omega) _))) w.le
lemma cell {r:ℝ} (a:2.114≤ r) (b:r≤9) : ∃ k:ℕ,k<2200 ∧ 500≤ k ∧ 0<(k:ℝ)*0.004228 ∧ k*0.004228≤ r ∧ r≤(k+1)*0.004228 := by
  have p := Nat.floor_le (show 0≤ r/0.004228 by positivity)
  --> p : ↑⌊r / 4228e-6⌋₊ ≤ r / 4228e-6
  have q := Nat.lt_floor_add_one (r/0.004228)
  --> q : r / 4228e-6 < ↑⌊r / 4228e-6⌋₊ + 1
  have u := Nat.floor_le (show 0≤ r/0.004228 by positivity)
  --> u : ↑⌊r / 4228e-6⌋₊ ≤ r / 4228e-6
  have v := Nat.lt_floor_add_one (r/0.004228)
  --> v : r / 4228e-6 < ↑⌊r / 4228e-6⌋₊ + 1
  generalize ⌊r/0.004228⌋₊=k at u v
  --> k : ℕ;  u : ↑k ≤ r / 4228e-6;  v : r / 4228e-6 < ↑k + 1
  rw [le_div_iff₀ (by norm_num)] at u;rw [div_lt_iff₀ (by norm_num)] at v
  --> u : ↑k * 4228e-6 ≤ r;  v : r < (↑k + 1) * 4228e-6
  exact ⟨k,by rify;linarith,show 499 < k by rify;linarith,by linarith,u,v.le⟩
lemma Vin (F:Facts) (a) (h:a<2) (i) (hi:i<64000) (x) (p:rr i≤‖x-nu a‖) (q:‖x-nu a‖≤ rr (i+1)) : W a i-ZZ a/‖x-nu a‖≤Vv x := by
  obtain ⟨t,u⟩ := tri a h x
  --> t : 4.228 ≤ ‖x - nu a‖ + ‖x - nu (1 - a)‖;  u : ‖x - nu (1 - a)‖ ≤ ‖x - nu a‖ + 4.228
  simp only [rr,Nat.cast_succ] at p q
  --> p : ↑i * 3303125e-11 ≤ ‖x - nu a‖;  q : ‖x - nu a‖ ≤ (↑i + 1) * 3303125e-11
  have : (i:ℝ)+1≤64000 := by exact_mod_cast hi
  obtain ⟨k,k1,k2,k3,k4,k5⟩ := cell (r:=‖x-nu (1-a)‖) (by linarith) (by linarith)
  --> k : ℕ;  k1 : k < 2200;  k2 : 500 ≤ k;  k3 : 0 < ↑k * 4228e-6;  k4 : ↑k * 4228e-6 ≤ ‖x - nu (1 - a)‖
  --> k5 : ‖x - nu (1 - a)‖ ≤ (↑k + 1) * 4228e-6
  have b1 : 128000≤ i+1+128*(k+1) := by rify;/-> ⊢ 128000 ≤ ↑i + 1 + 128 * (↑k + 1) -/ linarith
  have b2 : 128*k≤ i+128001 := by rify;/-> ⊢ 128 * ↑k ≤ ↑i + 128001 -/ linarith
  have w : _≤Uh a ((i+1)*0.00003303125) ((k+1)*0.004228) := (((F.2.2.2.2.1 a h i hi k k1).resolve_left (by omega)).resolve_left (by omega)).resolve_left (by omega)
  --> w : W a i + ZZ (1 - a) / (↑k * 4228e-6) ≤ Uh a ((↑i + 1) * 3303125e-11) ((↑k + 1) * 4228e-6)
  linarith [Va a h x,Um F a h (norm_nonneg _) (norm_nonneg _) q k5,div_le_div_of_nonneg_left (show 0≤ZZ (1-a) by unfold ZZ;positivity) k3 k4]
lemma Vout (F:Facts) (x) (h:x∈region) (p:2.114≤‖x-nu 0‖) (q:2.114≤‖x-nu 1‖) : Ec≤Vv x := by
  have b (a) : ‖x-nu a‖≤9 := by
    apply le_of_sq_le_sq _ (by norm_num)
    --> ⊢ ‖x - nu a‖ ^ 2 ≤ 9 ^ 2
    simp only [region,Set.mem_setOf_eq,abs_lt] at h
    --> h : (-2.9 < x.ofLp 0 ∧ x.ofLp 0 < 2.9) ∧ (-4.1 < x.ofLp 1 ∧ x.ofLp 1 < 4.1) ∧ -4.8 < x.ofLp 2 ∧ x.ofLp 2 < 4.8
    obtain ⟨⟨_,_⟩,⟨_,_⟩,_,_⟩ := h
    --> left✝² : -2.9 < x.ofLp 0;  right✝² : x.ofLp 0 < 2.9;  left✝¹ : -4.1 < x.ofLp 1
    --> right✝¹ : x.ofLp 1 < 4.1;  left✝ : -4.8 < x.ofLp 2;  right✝ : x.ofLp 2 < 4.8
    rw [n2,nu];/-> ⊢ (x - if a = 0 then !₂[0, 0, -1.753] else !₂[0, 0, 2.475]).ofLp 0 ^ 2 + (x - if a = 0 then !₂[0, 0, -1.753] else !₂[0, 0, 2.475]).ofLp 1 ^ 2 + (x - if a = 0 then !₂[0, 0, -1.753] else !₂[0, 0, 2.475]).ofLp 2 ^ 2 ≤ 9 ^ 2 -/ split_ifs <;> simp <;> nlinarith
  obtain ⟨i,i1,i2,i3,i4,i5⟩ := cell p (b 0)
  --> i : ℕ;  i1 : i < 2200;  i2 : 500 ≤ i;  i3 : 0 < ↑i * 4228e-6;  i4 : ↑i * 4228e-6 ≤ ‖x - nu 0‖
  --> i5 : ‖x - nu 0‖ ≤ (↑i + 1) * 4228e-6
  obtain ⟨k,k1,k2,k3,k4,k5⟩ := cell q (b 1)
  --> k : ℕ;  k1 : k < 2200;  k2 : 500 ≤ k;  k3 : 0 < ↑k * 4228e-6;  k4 : ↑k * 4228e-6 ≤ ‖x - nu 1‖
  --> k5 : ‖x - nu 1‖ ≤ (↑k + 1) * 4228e-6
  have w : _≤Uh 0 ((i+1)*0.004228) ((k+1)*0.004228) := ((F.2.2.2.2.2.1 i i1 k k1).resolve_left (by omega)).resolve_left (by omega)
  --> w : Ec + 24 / (↑i * 4228e-6) + 17 / (↑k * 4228e-6) ≤ Uh 0 ((↑i + 1) * 4228e-6) ((↑k + 1) * 4228e-6)
  unfold Vv
  --> ⊢ Ec ≤ Uh 0 ‖x - nu 0‖ ‖x - nu 1‖ - 24 / ‖x - nu 0‖ - 17 / ‖x - nu 1‖
  linarith [Um F 0 (by omega) (norm_nonneg _) (norm_nonneg _) i5 k5,div_le_div_of_nonneg_left (a:=17) (by norm_num) k3 k4,div_le_div_of_nonneg_left (a:=24) (by norm_num) i3 i4]
lemma rcube : region⊆cube := fun x ⟨a,b,c⟩ i => by fin_cases i <;> simp <;> linarith
def TF : Submodule ℝ (Space→ℝ) where
  carrier := {f | Sm f ∧ ∀ x∉region,f x=0}
  add_mem' a b := ⟨a.1.add b.1,fun x h => by simp [a.2 x h,b.2 x h]⟩
  zero_mem' := ⟨contDiff_const,by simp⟩
  smul_mem' c f a := ⟨a.1.const_smul c,fun x h => by simp [a.2 x h]⟩
def inc : TF→ₗ[ℝ]SF := Submodule.inclusion fun _ h => h.1
lemma tz (f:TF) (x) (h:x∉cube) : f.1 x=0 := f.2.2 x fun k => h (rcube k)
lemma tc (f:TF) : HasCompactSupport f.1 := .intro cubeK (tz f)
lemma tI (f g:TF) : II bx (inc f) (inc g)=∫ x,f.1 x*g.1 x := setIntegral_eq_integral_of_forall_compl_eq_zero fun x h => mul_eq_zero_of_left (tz f x h) _
lemma tQ (f:TF) : QQ bx ax (inc f) (inc f)=∫ x,gr f.1 x := by
  unfold gr;rw [QQe,integral_finset_sum _ fun k _ => iD2 f.2.1 (tc f) _]
  --> ⊢ ∑ j, ∫ (x : Space), DD (↑(inc f)) x ((ax j) x) * DD (↑(inc f)) x ((ax j) x) ∂bx = ∑ i, ∫ (a : Space), DD (↑f) a (ee i) ^ 2 ∂volume
  simp only [sq]
  --> ⊢ … = ∑ x, ∫ (a : Space), DD (↑f) a (ee x) * DD (↑f) a (ee x) ∂volume
  refine sum_congr rfl fun k _ => setIntegral_eq_integral_of_forall_compl_eq_zero fun x h => mul_eq_zero_of_left ?_ _
  --> k : Fin 3;  x✝ : k ∈ univ;  x : Space;  h : x ∉ cube  ⊢ DD (↑(inc f)) x ((ax k) x) = 0
  show fderiv ℝ f.1 x _=0
  --> ⊢ (fderiv ℝ (↑f) x) ((ax k) x) = 0
  rw [fderiv_of_notMem_tsupport ℝ fun z => h (closure_minimal (support_subset_iff'.2 (tz f)) cubeK.isClosed z)];/-> ⊢ 0 ((ax k) x) = 0 -/ rfl
lemma iV (f:TF) (E) : Integrable fun x => (Vv x+E)*f.1 x^2 := by
  have c (a z) := icoul (μ:=volume) f.2.1 (tc f) (.id ℝ _) (nu a) ee (fun _ => rfl) z
  --> c : ∀ (a : ℕ) (z : ℝ), Integrable (fun x => z / ‖(ContinuousLinearMap.id ℝ Space) x - nu a‖ * ↑f x ^ 2) volume
  refine (((icm (f:=fun x => Uh 0 ‖x-nu 0‖ ‖x-nu 1‖+E) (by fun_prop) (f.2.1.pow 2).continuous (csq (tc f))).sub (c 0 24)).sub (c 1 17)).congr (.of_forall fun x => ?_)
  --> x : Space
  --> ⊢ (((fun x => (Uh 0 ‖x - nu 0‖ ‖x - nu 1‖ + E) * ↑f x ^ 2) - fun x => 24 / ‖(ContinuousLinearMap.id ℝ Space) x - nu 0‖ * ↑f x ^ 2) - fun x => 17 / ‖(ContinuousLinearMap.id ℝ Space) x - nu 1‖ * ↑f x ^ 2) x = (fun x => (Vv x + E) * ↑f x ^ 2) x
  simp [Vv];/-> ⊢ … - 24 / ‖x - nu 0‖ * ↑f x ^ 2 - 17 / ‖x - nu 1‖ * ↑f x ^ 2 = (Uh 0 ‖x - nu 0‖ ‖x - nu 1‖ - 24 / ‖x - nu 0‖ - 17 / ‖x - nu 1‖ + E) * ↑f x ^ 2 -/ ring
lemma iVV (f g:TF) : Integrable fun x => (Vv x+1000)*(f.1 x*g.1 x) := (((iV (f+g) 1000).sub (iV (f-g) 1000)).div_const 4).congr (.of_forall fun x => by simp;/-> ⊢ ((Vv x + 1000) * (↑f x + ↑g x) ^ 2 - (Vv x + 1000) * (↑f x - ↑g x) ^ 2) / 4 = (Vv x + 1000) * (↑f x * ↑g x) -/ ring)
def VB : TF→ₗ[ℝ]TF→ₗ[ℝ]ℝ := mkB (fun f g => ∫ x,(Vv x+1000)*(f.1 x*g.1 x)) (by simp [mul_comm])
  (fun u v w => by rw [← integral_add (iVV _ _) (iVV _ _)];congr 1;ext x;simp;ring) (fun c u v => by rw [← integral_const_mul];congr 1;ext x;simp;/-> x : Space  ⊢ (Vv x + 1000) * (c * ↑u x * ↑v x) = c * ((Vv x + 1000) * (↑u x * ↑v x)) -/ ring)
lemma count (F:Facts) (k) (hk:k<k0+1) : Cod k fun f:SF => ∀ g:TF,f=inc g→(ev k+1000)*II bx f f≤(if k<k0 then 0.5 else 0.375)*QQ bx ax f f+VB g g := by
  obtain ⟨-,e,s,c⟩ := F.2.2.2.2.2.2.2.1 k hk
  --> e : ev k ≤ Ec;  s : ∑ a ∈ range 2, (cn (sel k a 0) + 3 * cn (sel k a 1) + 5 * cn (sel k a 2)) ≤ k
  --> c : ∀ a < 2, cn (sel k a 3) = 0 ∧ ∀ l < 4, sel k a l < nc ∧ cA (sel k a l) = a ∧ cl (sel k a l) = l ∧ (ck (sel k a l) = if k < k0 then 0.5 else 0.375) ∧ ev k ≤ cE (sel k a l)
  have p : (0:ℝ)≤ if k<k0 then 0.5 else 0.375 := by positivity
  generalize (if k<k0 then (0.5:ℝ) else 0.375)=κ at *
  --> κ : ℝ
  --> c : ∀ a < 2, cn (sel k a 3) = 0 ∧ ∀ l < 4, sel k a l < nc ∧ cA (sel k a l) = a ∧ cl (sel k a l) = l ∧ ck (sel k a l) = κ ∧ ev k ≤ cE (sel k a l)
  --> p : 0 ≤ κ
  --> ⊢ Cod k fun f => ∀ (g : ↥TF), f = inc g → (ev k + 1000) * ((II bx) f) f ≤ κ * ((QQ bx ax) f) f + (VB g) g
  have R (a) (h:a<2) := radial F a (nu a) κ (ev k) p (sel k a) (c a h).2 (c a h).1 Vv (fun r => by
    --> a : ℕ;  h : a < 2;  r : ℝ  ⊢ Integrable (fun w => Vv (nu a + r • w)) sg ∨ ¬(0 < r ∧ r ≤ 2.114)
    refine (imp_iff_or_not (b:=0<r∧r≤2.114)).1 fun hr => ?_
    --> hr : 0 < r ∧ r ≤ 2.114  ⊢ Integrable (fun w => Vv (nu a + r • w)) sg
    rw [← Measure.restrict_eq_self_of_ae_mem (μ:=sg) (s:=Metric.sphere 0 1) (by simpa using sg1)]
    --> ⊢ Integrable (fun w => Vv (nu a + r • w)) (sg.restrict (Metric.sphere 0 1))
    refine ContinuousOn.integrableOn_compact (isCompact_sphere _ _) fun w hw => ContinuousAt.continuousWithinAt ?_
    --> w : Space;  hw : w ∈ Metric.sphere 0 1  ⊢ ContinuousAt (fun w => Vv (nu a + r • w)) w
    have n : ‖nu a+r•w-nu a‖=r := by simp at hw;/-> hw : ‖w‖ = 1 -/ simp [norm_smul,hw,hr.1.le]
    have := (tri a h (nu a+r•w)).1
    --> this : 4.228 ≤ ‖nu a + r • w - nu a‖ + ‖nu a + r • w - nu (1 - a)‖
    simp only [Va a h]
    --> ⊢ ContinuousAt (fun w => Uh a ‖nu a + r • w - nu a‖ ‖nu a + r • w - nu (1 - a)‖ - ZZ a / ‖nu a + r • w - nu a‖ - ZZ (1 - a) / ‖nu a + r • w - nu (1 - a)‖) w
    fun_prop (disch:=linarith [hr.1,hr.2])) (Vin F a h)
  --> R : ∀ a < 2, Cod (cn (sel k a 0) + 3 * cn (sel k a 1) + 5 * cn (sel k a 2)) fun f => Integrable (fun x => κ * gr (↑f) x + (Vv x - ev k) * ↑f x ^ 2) volume → 0 ≤ ∫ (x : Space) in Metric.ball (nu a) 2.114, κ * gr (↑f) x + (Vv x - ev k) * ↑f x ^ 2
  refine ((R 0 (by omega)).and (R 1 (by omega))).mono (by simpa [sum_range_succ] using s) ?_
  rintro _ ⟨a,b⟩ f rfl
  --> f : ↥TF
  --> a : Integrable (fun x => κ * gr (↑(inc f)) x + (Vv x - ev k) * ↑(inc f) x ^ 2) volume → 0 ≤ ∫ (x : Space) in Metric.ball (nu 0) 2.114, κ * gr (↑(inc f)) x + (Vv x - ev k) * ↑(inc f) x ^ 2
  --> b : Integrable (fun x => κ * gr (↑(inc f)) x + (Vv x - ev k) * ↑(inc f) x ^ 2) volume → 0 ≤ ∫ (x : Space) in Metric.ball (nu 1) 2.114, κ * gr (↑(inc f)) x + (Vv x - ev k) * ↑(inc f) x ^ 2
  --> ⊢ (ev k + 1000) * ((II bx) (inc f)) (inc f) ≤ κ * ((QQ bx ax) (inc f)) (inc f) + (VB f) f
  have ig : Integrable (gr f.1) := integrable_finset_sum _ fun k _ => iD2 f.2.1 (tc f) _
  let H (x) := κ*gr f.1 x+(Vv x-ev k)*f.1 x^2
  have iv : Integrable fun x => (Vv x-ev k)*f.1 x^2 := iV f _
  have i : Integrable H := (ig.const_mul κ).add iv
  have z := integral_add_compl (s:=Metric.ball (nu 0) 2.114∪Metric.ball (nu 1) 2.114) (measurableSet_ball.union measurableSet_ball) i
  --> z : ∫ (x : Space) in Metric.ball (nu 0) 2.114 ∪ Metric.ball (nu 1) 2.114, H x ∂volume + ∫ (x : Space) in (Metric.ball (nu 0) 2.114 ∪ Metric.ball (nu 1) 2.114)ᶜ, H x ∂volume = ∫ (x : Space), H x ∂volume
  rw [setIntegral_union (Metric.ball_disjoint_ball (by rw [dist_eq_norm,nud];norm_num)) measurableSet_ball i.integrableOn i.integrableOn] at z
  --> z : ((∫ (x : Space) in Metric.ball (nu 0) 2.114, H x) + ∫ (x : Space) in Metric.ball (nu 1) 2.114, H x) + … = ∫ (x : Space), H x ∂volume
  have : 0≤∫ x,H x := by
    rw [← z];refine add_nonneg (add_nonneg (a i) (b i)) (setIntegral_nonneg (measurableSet_ball.union measurableSet_ball).compl fun x hx => add_nonneg (by unfold gr;positivity) ?_)
    --> x : Space;  hx : x ∈ (Metric.ball (nu 0) 2.114 ∪ Metric.ball (nu 1) 2.114)ᶜ
    --> ⊢ 0 ≤ (Vv x - ev k) * ↑f x ^ 2
    simp [dist_eq_norm] at hx
    --> hx : 2.114 ≤ ‖x - nu 0‖ ∧ 2.114 ≤ ‖x - nu 1‖
    by_cases h:x∈region
    --> h : x ∈ region
    · exact mul_nonneg (by linarith [Vout F x h hx.1 hx.2]) (sq_nonneg _)
    --> h : x ∉ region
    simp [f.2.2 x h]
  have v : VB f f=(∫ x,(Vv x-ev k)*f.1 x^2)+(ev k+1000)*∫ x,f.1 x*f.1 x := by
    rw [← integral_const_mul,← integral_add iv ((icm f.2.1.continuous f.2.1.continuous (tc f)).const_mul _)]
    --> ⊢ (VB f) f = ∫ (a : Space), (Vv a - ev k) * ↑f a ^ 2 + (ev k + 1000) * (↑f a * ↑f a)
    exact integral_congr_ae (.of_forall fun x => by ring)
  rw [integral_add (ig.const_mul _) iv,integral_const_mul] at this
  --> this : 0 ≤ (κ * ∫ (a : Space), gr (↑f) a) + ∫ (a : Space), (Vv a - ev k) * ↑f a ^ 2
  rw [tI,tQ];/-> ⊢ (ev k + 1000) * ∫ (x : Space), ↑f x * ↑f x ≤ (κ * ∫ (x : Space), gr (↑f) x) + (VB f) f -/ linarith
def lev (k:ℕ) : ℝ := ev (min k k0)+1000+0.013375*(Nat.nthRoot 3 (k-k0):ℝ)^2
def lv (k) := 0.99999999*(0.99999999*lev k)
lemma levl (F:Facts) (k) : 1+0.013375*(Nat.nthRoot 3 (k-k0):ℝ)^2≤ lev k := by
  unfold lev;/-> ⊢ 1 + 13375e-6 * ↑(Nat.nthRoot 3 (k - k0)) ^ 2 ≤ ev (min k k0) + 1000 + 13375e-6 * ↑(Nat.nthRoot 3 (k - k0)) ^ 2 -/ linarith [(F.2.2.2.2.2.2.2.1 (min k k0) (by omega)).1]
lemma levp (F:Facts) (k) : 0<lev k := lt_of_lt_of_le (by positivity) (levl F k)
lemma onebody (F:Facts) : ∃ v:ℕ→TF,(∀ a b,a≠b→∫ x,(v a).1 x*(v b).1 x=0) ∧ (∀ a,∫ x,(v a).1 x*(v a).1 x≤1) ∧ ∀ u:TF,HasSum (fun k => (∫ x,(v k).1 x*u.1 x)^2) (∫ x,u.1 x^2) ∧ ∀ n,∑ k∈range n,lv k*(∫ x,(v k).1 x*u.1 x)^2≤∫ x,(gr u.1 x/2+(Vv x+1000)*u.1 x^2) := by
  let I := (II bx).compl₁₂ inc inc
  let Q := (0.5:ℝ)•(QQ bx ax).compl₁₂ inc inc+VB
  have eI (u v) : I u v=II bx (inc u) (inc v) := rfl
  have eQ (u v) : Q u v=0.5*QQ bx ax (inc u) (inc v)+VB u v := rfl
  have C (k) : Cod k fun u => lev k*I u u≤Q u u := by
    obtain ⟨ι,_,l,a,b⟩ := (count F (min k k0) (by omega)).and (boxc (Nat.nthRoot 3 (k-k0)))
    --> ι : Type;  w✝ : Fintype ι;  l : ι → ↥SF →ₗ[ℝ] ℝ
    --> a : Fintype.card ι ≤ min k k0 + Nat.nthRoot 3 (k - k0) ^ 3
    --> b : ∀ (u : ↥SF), (∀ (i : ι), (l i) u = 0) → (fun u => (∀ (g : ↥TF), u = inc g → (ev (min k k0) + 1000) * ((II bx) u) u ≤ (if min k k0 < k0 then 0.5 else 0.375) * ((QQ bx ax) u) u + (VB g) g) ∧ 0.107 * ↑(Nat.nthRoot 3 (k - k0)) ^ 2 * ((II bx) u) u ≤ ((QQ bx ax) u) u) u
    have := Nat.pow_nthRoot_le (n:=3) (a:=k-k0) (.inl (by omega))
    --> this : Nat.nthRoot 3 (k - k0) ^ 3 ≤ k - k0
    refine ⟨ι,inferInstance,fun i => (l i).comp inc,by omega,fun u h => ?_⟩
    --> u : ↥TF;  h : ∀ (i : ι), ((fun i => l i ∘ₗ inc) i) u = 0  ⊢ (fun u => lev k * (I u) u ≤ (Q u) u) u
    obtain ⟨p,q⟩ := b (inc u) h
    --> p : ∀ (g : ↥TF), inc u = inc g → (ev (min k k0) + 1000) * ((II bx) (inc u)) (inc u) ≤ (if min k k0 < k0 then 0.5 else 0.375) * ((QQ bx ax) (inc u)) (inc u) + (VB g) g
    --> q : 0.107 * ↑(Nat.nthRoot 3 (k - k0)) ^ 2 * ((II bx) (inc u)) (inc u) ≤ ((QQ bx ax) (inc u)) (inc u)
    --> ⊢ lev k * (I u) u ≤ (Q u) u
    replace p := p u rfl
    --> p : … ≤ … + (VB u) u
    simp only [eI,eQ,lev];split_ifs at p
    --> h✝ : min k k0 < k0
    --> p : (ev (min k k0) + 1000) * ((II bx) (inc u)) (inc u) ≤ 0.5 * ((QQ bx ax) (inc u)) (inc u) + (VB u) u
    --> ⊢ (ev (min k k0) + 1000 + 13375e-6 * ↑(Nat.nthRoot 3 (k - k0)) ^ 2) * ((II bx) (inc u)) (inc u) ≤ 0.5 * ((QQ bx ax) (inc u)) (inc u) + (VB u) u
    · rw [show k-k0=0 by omega,show Nat.nthRoot 3 0=0 by simp];push_cast;/-> ⊢ (ev (min k k0) + 1000 + 13375e-6 * 0 ^ 2) * ((II bx) (inc u)) (inc u) ≤ … -/ linarith
    --> h✝ : ¬min k k0 < k0
    --> p : (ev (min k k0) + 1000) * ((II bx) (inc u)) (inc u) ≤ 0.375 * ((QQ bx ax) (inc u)) (inc u) + (VB u) u
    --> ⊢ (ev (min k k0) + 1000 + 13375e-6 * ↑(Nat.nthRoot 3 (k - k0)) ^ 2) * ((II bx) (inc u)) (inc u) ≤ 0.5 * ((QQ bx ax) (inc u)) (inc u) + (VB u) u
    linarith
  obtain ⟨v,a,b,c⟩ := spect I Q (fun _ _ => IIs _ _ _) (fun u v => by rw [eQ,eQ,QQs];simp [VB,mkB,mul_comm]) (fun _ => IIp _ _) (fun u => by
    --> u : ↥TF  ⊢ 0 ≤ (Q u) u
    obtain ⟨ι,_,l,a,b⟩ := C 0
    --> ι : Type;  w✝ : Fintype ι;  l : ι → ↥TF →ₗ[ℝ] ℝ;  a : Fintype.card ι ≤ 0
    --> b : ∀ (u : ↥TF), (∀ (i : ι), (l i) u = 0) → (fun u => lev 0 * (I u) u ≤ (Q u) u) u
    have := Fintype.card_eq_zero_iff.1 (Nat.le_zero.1 a)
    --> this : IsEmpty ι
    exact (mul_nonneg (levp F 0).le (IIp bx (inc u))).trans (b u isEmptyElim)) (fun u h => by
    --> u : ↥TF;  h : (I u) u = 0  ⊢ u = 0
    have c := u.2.1.continuous
    --> c : Continuous ↑u
    rw [eI,tI,integral_eq_zero_iff_of_nonneg (fun x => mul_self_nonneg _) (icm c c (tc u))] at h
    --> h : (fun x => ↑u x * ↑u x) =ᵐ[volume] 0
    ext x;simpa using congrFun (Measure.eq_of_ae_eq h (c.mul c) continuous_const) x) lev (levp F) (by
    --> ⊢ Filter.Tendsto lev Filter.atTop Filter.atTop
    refine Filter.tendsto_atTop_mono (levl F) (Filter.tendsto_atTop_add_const_left _ _ (.const_mul_atTop (by norm_num) ((Filter.tendsto_pow_atTop two_ne_zero).comp (tendsto_natCast_atTop_atTop.comp ?_))))
    --> ⊢ Filter.Tendsto (fun n => Nat.nthRoot 3 (n - k0)) Filter.atTop Filter.atTop
    exact Filter.tendsto_atTop_atTop.2 fun n => ⟨n^3+k0,fun k h => (Nat.le_nthRoot_iff (by omega)).2 (by omega)⟩) 0.99999999 (by norm_num) (by norm_num) C
  --> v : ℕ → ↥TF;  a : ∀ (a b : ℕ), a ≠ b → (I (v a)) (v b) = 0;  b : ∀ (a : ℕ), (I (v a)) (v a) ≤ 1
  --> c : ∀ (u : ↥TF), HasSum (fun k => (I (v k)) u ^ 2) ((I u) u) ∧ ∀ (n : ℕ), ∑ k ∈ range n, 0.99999999 * (0.99999999 * lev k) * (I (v k)) u ^ 2 ≤ (Q u) u
  simp only [eI,tI] at a b c
  --> a : ∀ (a b : ℕ), a ≠ b → ∫ (x : Space), ↑(v a) x * ↑(v b) x = 0
  --> b : ∀ (a : ℕ), ∫ (x : Space), ↑(v a) x * ↑(v a) x ≤ 1
  --> c : ∀ (u : ↥TF), HasSum (fun k => (∫ (x : Space), ↑(v k) x * ↑u x) ^ 2) (∫ (x : Space), ↑u x * ↑u x) ∧ ∀ (n : ℕ), ∑ x ∈ range n, 0.99999999 * (0.99999999 * lev x) * (∫ (x_1 : Space), ↑(v x) x_1 * ↑u x_1) ^ 2 ≤ (Q u) u
  refine ⟨v,a,b,fun u => ⟨by simpa only [sq] using (c u).1,fun n => ((c u).2 n).trans_eq ?_⟩⟩
  --> u : ↥TF;  n : ℕ  ⊢ (Q u) u = ∫ (x : Space), gr (↑u) x / 2 + (Vv x + 1000) * ↑u x ^ 2
  have ig : Integrable (gr u.1) := integrable_finset_sum _ fun k _ => iD2 u.2.1 (tc u) _
  rw [eQ,tQ,integral_add (ig.div_const _) (iV u _),integral_div];simp [VB,mkB,sq];/-> ⊢ 0.5 * ∫ (x : Space), gr (↑u) x = (∫ (x : Space), gr (↑u) x) / 2 -/ ring
lemma tailb (F:Facts) (m) : ∑ k∈range m,Real.exp (-0.133*(Nat.nthRoot 3 k:ℝ)^2)≤135 := by
  obtain ⟨a,b⟩ := F.2.2.2.2.2.2.2.2.2.2.1
  --> a : Real.exp (-0.8) ≤ 0.45;  b : Real.exp 1.21 ≤ 3.36
  have p (n:ℕ) : (3*n^2+3*n+1:ℝ)≤13*1.5^n := by
    rcases lt_or_ge n 5 with h|h
    --> h : n < 5
    · interval_cases n <;> norm_num
    --> h : 5 ≤ n
    induction n,h using Nat.le_induction with
    --> ⊢ 3 * ↑5 ^ 2 + 3 * ↑5 + 1 ≤ 13 * 1.5 ^ 5
    | base => norm_num
    --> ih : 3 * ↑n ^ 2 + 3 * ↑n + 1 ≤ 13 * 1.5 ^ n
    --> ⊢ 3 * ↑(n + 1) ^ 2 + 3 * ↑(n + 1) + 1 ≤ 13 * 1.5 ^ (n + 1)
    | succ n h ih => rify at h;rw [pow_succ _ n];push_cast;/-> h : 5 ≤ ↑n  ⊢ 3 * (↑n + 1) ^ 2 + 3 * (↑n + 1) + 1 ≤ 13 * (1.5 ^ n * 1.5) -/ nlinarith
  have q (n:ℕ) : ∑ k∈range (n^3),Real.exp (-0.133*(Nat.nthRoot 3 k:ℝ)^2)≤135-135*(1.5^n*0.45^n) := by
    induction n with
    --> ⊢ ∑ k ∈ range (0 ^ 3), Real.exp (-0.133 * ↑(Nat.nthRoot 3 k) ^ 2) ≤ 135 - 135 * (1.5 ^ 0 * 0.45 ^ 0)
    | zero => simp
    | succ n ih =>
      --> ih : ∑ k ∈ range (n ^ 3), Real.exp (-0.133 * ↑(Nat.nthRoot 3 k) ^ 2) ≤ 135 - 135 * (1.5 ^ n * 0.45 ^ n)
      --> ⊢ ∑ k ∈ range ((n + 1) ^ 3), … ≤ 135 - 135 * (1.5 ^ (n + 1) * 0.45 ^ (n + 1))
      rw [show (n+1)^3=n^3+(3*n^2+3*n+1) by ring,sum_range_add]
      --> ⊢ ∑ x ∈ range (n ^ 3), Real.exp (-0.133 * ↑(Nat.nthRoot 3 x) ^ 2) + ∑ x ∈ range (3 * n ^ 2 + 3 * n + 1), Real.exp (-0.133 * ↑(Nat.nthRoot 3 (n ^ 3 + x)) ^ 2) ≤ …
      have e : Real.exp (-0.133*(n:ℝ)^2)≤3.36*0.45^n := by
        refine le_trans (b:=Real.exp 1.21*Real.exp (-0.8)^n) ?_ (by gcongr)
        --> ⊢ Real.exp (-0.133 * ↑n ^ 2) ≤ Real.exp 1.21 * Real.exp (-0.8) ^ n
        rw [← Real.exp_nat_mul,← Real.exp_add,Real.exp_le_exp];/-> ⊢ -0.133 * ↑n ^ 2 ≤ 1.21 + ↑n * -0.8 -/ nlinarith [sq_nonneg ((n:ℝ)-400/133)]
      refine (add_le_add ih (sum_le_card_nsmul _ _ _ fun k _ => le_trans ?_ e)).trans ?_
      --> k : ℕ;  x✝ : k ∈ range (3 * n ^ 2 + 3 * n + 1)
      --> ⊢ Real.exp (-0.133 * ↑(Nat.nthRoot 3 (n ^ 3 + k)) ^ 2) ≤ Real.exp (-0.133 * ↑n ^ 2)
      · simp only [neg_mul];gcongr;/-> ⊢ n ≤ Nat.nthRoot 3 (n ^ 3 + k) -/ exact (Nat.le_nthRoot_iff (by omega)).2 (by omega)
      --> ⊢ 135 - 135 * (1.5 ^ n * 0.45 ^ n) + #(range (3 * n ^ 2 + 3 * n + 1)) • (3.36 * 0.45 ^ n) ≤ …
      rw [card_range,nsmul_eq_mul,pow_succ _ n,pow_succ _ n];push_cast
      --> ⊢ 135 - 135 * (1.5 ^ n * 0.45 ^ n) + (3 * ↑n ^ 2 + 3 * ↑n + 1) * (3.36 * 0.45 ^ n) ≤ 135 - 135 * (1.5 ^ n * 1.5 * (0.45 ^ n * 0.45))
      linarith [mul_le_mul_of_nonneg_right (p n) (show (0:ℝ)≤0.45^n by positivity),show (0:ℝ)≤1.5^n*0.45^n by positivity]
  exact (sum_le_sum_of_subset_of_nonneg (range_mono (Nat.le_self_pow (by omega) m)) fun _ _ _ => Real.exp_nonneg _).trans ((q m).trans (sub_le_self _ (by positivity)))
def LZ := ∑ k∈range k0,Real.log (1+Real.exp (10*(mu-ev k)))+135*Real.exp (10*(mu-ev k0))
lemma prodb (F:Facts) (ec:Ec≤0) (m) : ∏ k∈range (k0+m),(1+Real.exp (10*(mu+999.9999-lv k)))≤Real.exp LZ := by
  have e (k h) := (F.2.2.2.2.2.2.2.1 k h).2.1
  --> e : ∀ k < k0 + 1, ev k ≤ Ec
  rw [prod_range_add,LZ,Real.exp_add,Real.exp_sum]
  --> ⊢ (∏ x ∈ range k0, (1 + Real.exp (10 * (mu + 999.9999 - lv x)))) * ∏ x ∈ range m, (1 + Real.exp (10 * (mu + 999.9999 - lv (k0 + x)))) ≤ (∏ x ∈ range k0, Real.exp (Real.log (1 + Real.exp (10 * (mu - ev x))))) * Real.exp (135 * Real.exp (10 * (mu - ev k0)))
  refine mul_le_mul (prod_le_prod (fun _ _ => by positivity) fun k h => ?_) ?_ (by positivity) (by positivity)
  --> k : ℕ;  h : k ∈ range k0
  --> ⊢ 1 + Real.exp (10 * (mu + 999.9999 - lv k)) ≤ Real.exp (Real.log (1 + Real.exp (10 * (mu - ev k))))
  · rw [mem_range] at h
    --> h : k < k0
    rw [Real.exp_log (by positivity)];gcongr 3
    --> ⊢ mu + 999.9999 - lv k ≤ mu - ev k
    simp [lv,lev,h.le];/-> ⊢ mu + 999.9999 ≤ mu - ev k + 0.99999999 * (0.99999999 * (ev k + 1000)) -/ linarith [e k (by omega)]
  --> ⊢ ∏ x ∈ range m, (1 + Real.exp (10 * (mu + 999.9999 - lv (k0 + x)))) ≤ Real.exp (135 * Real.exp (10 * (mu - ev k0)))
  refine le_trans ?_ (Real.exp_le_exp.2 (mul_le_mul_of_nonneg_right (tailb F m) (Real.exp_nonneg _)))
  --> ⊢ … ≤ Real.exp ((∑ k ∈ range m, Real.exp (-0.133 * ↑(Nat.nthRoot 3 k) ^ 2)) * Real.exp (10 * (mu - ev k0)))
  rw [sum_mul,Real.exp_sum]
  --> ⊢ … ≤ ∏ x ∈ range m, Real.exp (Real.exp (-0.133 * ↑(Nat.nthRoot 3 x) ^ 2) * Real.exp (10 * (mu - ev k0)))
  refine prod_le_prod (fun _ _ => by positivity) fun k _ => le_trans ?_ (Real.add_one_le_exp _)
  --> k : ℕ;  x✝ : k ∈ range m
  --> ⊢ 1 + Real.exp (10 * (mu + 999.9999 - lv (k0 + k))) ≤ Real.exp (-0.133 * ↑(Nat.nthRoot 3 k) ^ 2) * Real.exp (10 * (mu - ev k0)) + 1
  rw [add_comm,← Real.exp_add]
  --> ⊢ … + 1 ≤ Real.exp (-0.133 * ↑(Nat.nthRoot 3 k) ^ 2 + 10 * (mu - ev k0)) + 1
  simp [lv,lev];/-> ⊢ 0.133 * ↑(Nat.nthRoot 3 k) ^ 2 + 10 * (mu + 999.9999 - 0.99999999 * (0.99999999 * (ev k0 + 1000 + 13375e-6 * ↑(Nat.nthRoot 3 k) ^ 2))) ≤ 10 * (mu - ev k0) -/ linarith [e k0 (by omega),sq_nonneg (Nat.nthRoot 3 k:ℝ)]
lemma ovi {a b:ℝ} (p:0<a) (q:0<b) (x y:Space) : ∫ z,Real.exp (-a*‖z-x‖^2)*Real.exp (-b*‖z-y‖^2)=ov a b ‖x-y‖ := by
  have e (z:Space) : Real.exp (-a*‖z-x‖^2)*Real.exp (-b*‖z-y‖^2)=Real.exp (-(a+b)*‖z-(a+b)⁻¹•(a•x+b•y)‖^2)*Real.exp (-(a*b/(a+b))*‖x-y‖^2) := by
    simp only [← Real.exp_add,n2];congr 1;simp;field_simp;ring
  simp only [e]
  --> ⊢ ∫ (z : Space), Real.exp (-(a + b) * ‖z - (a + b)⁻¹ • (a • x + b • y)‖ ^ 2) * Real.exp (-(a * b / (a + b)) * ‖x - y‖ ^ 2) = ov a b ‖x - y‖
  rw [integral_mul_const,integral_sub_right_eq_self (fun z:Space => Real.exp (-(a+b)*‖z‖^2)),GaussianFourier.integral_rexp_neg_mul_sq_norm (add_pos p q),ov,Real.sqrt_eq_rpow,← Real.rpow_natCast _ 3,← Real.rpow_mul (by positivity)];/-> ⊢ (Real.pi / (a + b)) ^ (↑(Module.finrank ℝ Space) / 2) * … = (Real.pi / (a + b)) ^ (1 / 2 * ↑3) * Real.exp (-(a * b / (a + b)) * ‖x - y‖ ^ 2) -/ norm_num
lemma ovp {ι} (s:Finset ι) (c a:ι→ℝ) (x:ι→Space) (h:∀ i∈s,0<a i) : 0≤∑ i∈s,∑ j∈s,c i*c j*ov (a i) (a j) ‖x i-x j‖ := by
  have := integral_nonneg (E:=ℝ) (μ:=volume) fun z:Space => mul_self_nonneg (∑ i∈s,c i*Real.exp (-a i*‖z-x i‖^2))
  --> this : 0 ≤ ∫ (x_1 : Space), (∑ i ∈ s, c i * Real.exp (-a i * ‖x_1 - x i‖ ^ 2)) * ∑ i ∈ s, c i * Real.exp (-a i * ‖x_1 - x i‖ ^ 2)
  simp only [sum_mul_sum,mul_mul_mul_comm (c _) (Real.exp _)] at this
  --> this : 0 ≤ ∫ (x_1 : Space), ∑ x_2 ∈ s, ∑ x_3 ∈ s, c x_2 * c x_3 * (Real.exp (-a x_2 * ‖x_1 - x x_2‖ ^ 2) * Real.exp (-a x_3 * ‖x_1 - x x_3‖ ^ 2))
  have I (i) (p:i∈s) (j) (q:j∈s) := (Integrable.of_integral_ne_zero ((ovi (h i p) (h j q) (x i) (x j)).trans_ne (by have := h i p;have := h j q;unfold ov;positivity))).const_mul (c i*c j)
  --> I : ∀ i ∈ s, ∀ j ∈ s, Integrable (fun x_1 => c i * c j * (Real.exp (-a i * ‖x_1 - x i‖ ^ 2) * Real.exp (-a j * ‖x_1 - x j‖ ^ 2))) volume
  rw [integral_finset_sum _ fun i p => integrable_finset_sum _ (I i p)] at this
  --> this : 0 ≤ ∑ i ∈ s, ∫ (a_1 : Space), ∑ i_1 ∈ s, c i * c i_1 * (Real.exp (-a i * ‖a_1 - x i‖ ^ 2) * Real.exp (-a i_1 * ‖a_1 - x i_1‖ ^ 2))
  refine this.trans_eq (sum_congr rfl fun i p => ?_)
  --> i : ι;  p : i ∈ s
  --> ⊢ ∫ (a_1 : Space), ∑ i_1 ∈ s, c i * c i_1 * (Real.exp (-a i * ‖a_1 - x i‖ ^ 2) * Real.exp (-a i_1 * ‖a_1 - x i_1‖ ^ 2)) = …
  rw [integral_finset_sum _ (I i p)]
  --> ⊢ ∑ i_1 ∈ s, ∫ (a_1 : Space), … = …
  exact sum_congr rfl fun j q => by rw [integral_const_mul,ovi (h i p) (h j q)]
lemma pairs {n} (f:Fin n→Fin n→ℝ) (s:∀ i j,f i j=f j i) : ∑ i,∑ j,f i j=2*∑ i,∑ j∈Iio i,f i j+∑ i,f i i := …  -- left out, as it's much like another proof
lemma ons (F:Facts) (j) (hj:j<20) (x:Fin 41→Space) : ∑ i,hub (ph 0 j ‖x i-nu 0‖+ph 1 j ‖x i-nu 1‖)-cc j/2≤∑ i,∑ k∈Iio i,Real.exp (-ks j*‖x i-x k‖^2) := by
  have s := (F.1 j (by omega)).1
  --> s : 0 < ks j
  have n : 0<nn j := by unfold nn ov;/-> ⊢ 0 < √(Real.pi / (2 * ks j + 2 * ks j)) ^ 3 * Real.exp (-(2 * ks j * (2 * ks j) / (2 * ks j + 2 * ks j)) * 0 ^ 2) -/ positivity
  let p (i) := ph 0 j ‖x i-nu 0‖+ph 1 j ‖x i-nu 1‖
  let g (i) := min (p i) 1
  have p0 (a) (h:a<2) (r) : 0≤ ph a j r := div_nonneg (sum_nonneg fun k hk => mul_nonneg ((F.2.2.2.1 j hj k (mem_range.1 hk)).2 a h) (by unfold ov;positivity)) n.le
  have g0 (i) : 0≤ g i := le_min (add_nonneg (p0 0 (by omega) _) (p0 1 (by omega) _)) zero_le_one
  let S := range 2×ˢrange 14
  have H := ovp (univ.disjSum S) (Sum.elim (fun i => -g i) fun q => mc q.1 j q.2) (Sum.elim (fun _ => 2*ks j) fun q => mb j q.2) (Sum.elim x fun q => nu q.1) (by
    --> ⊢ ∀ i ∈ univ.disjSum S, 0 < Sum.elim (fun x => 2 * ks j) (fun q => mb j q.2) i
    rintro (i|q) h
    --> i : Fin 41;  h : Sum.inl i ∈ univ.disjSum S
    --> ⊢ 0 < Sum.elim (fun x => 2 * ks j) (fun q => mb j q.2) (Sum.inl i)
    · simpa
    --> q : ℕ × ℕ;  h : Sum.inr q ∈ univ.disjSum S
    --> ⊢ 0 < Sum.elim (fun x => 2 * ks j) (fun q => mb j q.2) (Sum.inr q)
    exact (F.2.2.2.1 j hj _ (mem_range.1 (mem_product.1 (inr_mem_disjSum.1 h)).2)).1)
  --> H : 0 ≤ ∑ i ∈ univ.disjSum S, ∑ j_1 ∈ univ.disjSum S, Sum.elim (fun i => -g i) (fun q => mc q.1 j q.2) i * Sum.elim (fun i => -g i) (fun q => mc q.1 j q.2) j_1 * ov (Sum.elim (fun x => 2 * ks j) (fun q => mb j q.2) i) (Sum.elim (fun x => 2 * ks j) (fun q => mb j q.2) j_1) ‖Sum.elim x (fun q => nu q.1) i - Sum.elim x (fun q => nu q.1) j_1‖
  simp only [sum_disjSum,Sum.elim_inl,Sum.elim_inr,sum_add_distrib] at H
  --> H : 0 ≤ ∑ x_1, ∑ x_2, -g x_1 * -g x_2 * ov (2 * ks j) (2 * ks j) ‖x x_1 - x x_2‖ + ∑ x_1 ∈ S, ∑ x_2, mc x_1.1 j x_1.2 * -g x_2 * ov (mb j x_1.2) (2 * ks j) ‖nu x_1.1 - x x_2‖ + (∑ x_1, ∑ x_2 ∈ S, -g x_1 * mc x_2.1 j x_2.2 * ov (2 * ks j) (mb j x_2.2) ‖x x_1 - nu x_2.1‖ + ∑ x ∈ S, ∑ x_1 ∈ S, mc x.1 j x.2 * mc x_1.1 j x_1.2 * ov (mb j x.2) (mb j x_1.2) ‖nu x.1 - nu x_1.1‖)
  have e1 (i) : ∑ q∈S,-g i*mc q.1 j q.2*ov (2*ks j) (mb j q.2) ‖x i-nu q.1‖= -nn j*(g i*p i) := by
    simp only [mul_assoc,← mul_sum,S]
    --> ⊢ -g i * ∑ i_1 ∈ range 2 ×ˢ range 14, mc i_1.1 j i_1.2 * ov (2 * ks j) (mb j i_1.2) ‖x i - nu i_1.1‖ = -nn j * (g i * p i)
    rw [sum_product,sum_range_succ,sum_range_one];simp only [p,ph];/-> ⊢ -g i * (∑ x_1 ∈ range 14, mc 0 j x_1 * ov (2 * ks j) (mb j x_1) ‖x i - nu 0‖ + ∑ x_1 ∈ range 14, mc 1 j x_1 * ov (2 * ks j) (mb j x_1) ‖x i - nu 1‖) = -nn j * (g i * ((∑ k ∈ range 14, mc 0 j k * ov (2 * ks j) (mb j k) ‖x i - nu 0‖) / nn j + (∑ k ∈ range 14, mc 1 j k * ov (2 * ks j) (mb j k) ‖x i - nu 1‖) / nn j)) -/ field_simp
  have e2 (i) : ∑ q∈S,mc q.1 j q.2* -g i*ov (mb j q.2) (2*ks j) ‖nu q.1-x i‖= -nn j*(g i*p i) := by
    rw [← e1];refine sum_congr rfl fun q _ => ?_
    --> q : ℕ × ℕ;  x✝ : q ∈ S  ⊢ … = -g i * mc q.1 j q.2 * ov (2 * ks j) (mb j q.2) ‖x i - nu q.1‖
    rw [norm_sub_rev];/-> ⊢ mc q.1 j q.2 * -g i * ov (mb j q.2) (2 * ks j) ‖x i - nu q.1‖ = … -/ simp only [ov,add_comm,mul_comm]
  have e3 : ∑ q∈S,∑ r∈S,mc q.1 j q.2*mc r.1 j r.2*ov (mb j q.2) (mb j r.2) ‖nu q.1-nu r.1‖=cc j*nn j := by
    rw [cc,div_mul_cancel₀ _ n.ne'];simp only [S,sum_product]
    --> ⊢ ∑ x ∈ range 2, ∑ x_1 ∈ range 14, ∑ x_2 ∈ range 2, ∑ x_3 ∈ range 14, mc x j x_1 * mc x_2 j x_3 * ov (mb j x_1) (mb j x_3) ‖nu x - nu x_2‖ = ∑ a ∈ range 2, ∑ k ∈ range 14, ∑ b ∈ range 2, ∑ l ∈ range 14, mc a j k * mc b j l * ov (mb j k) (mb j l) (if a = b then 0 else 4.228)
    refine sum_congr rfl fun a ha => sum_congr rfl fun _ _ => sum_congr rfl fun b hb => ?_
    --> a : ℕ;  ha : a ∈ range 2;  x✝ : x✝¹ ∈ range 14;  b : ℕ;  hb : b ∈ range 2
    --> ⊢ ∑ x ∈ range 14, mc a j x✝¹ * mc b j x * ov (mb j x✝¹) (mb j x) ‖nu a - nu b‖ = ∑ l ∈ range 14, mc a j x✝¹ * mc b j l * ov (mb j x✝¹) (mb j l) (if a = b then 0 else 4.228)
    rw [mem_range] at ha hb
    --> ha : a < 2;  hb : b < 2
    interval_cases a <;> interval_cases b <;> simp [nud,norm_sub_rev (nu 1) (nu 0)]
  have e4 (i k r) : -g i* -g k*ov (2*ks j) (2*ks j) r=nn j*(g i*g k*Real.exp (-ks j*r^2)) := by
    simp [nn,ov,show 2*ks j*(2*ks j)/(2*ks j+2*ks j)=ks j by field_simp;ring];/-> ⊢ g i * g k * (√(Real.pi / (2 * ks j + 2 * ks j)) ^ 3 * Real.exp (-(ks j * r ^ 2))) = √(Real.pi / (2 * ks j + 2 * ks j)) ^ 3 * (g i * g k * Real.exp (-(ks j * r ^ 2))) -/ ring
  rw [sum_comm (s:=S) (t:=univ)] at H
  --> H : 0 ≤ … + ∑ y, ∑ x_1 ∈ S, mc x_1.1 j x_1.2 * -g y * ov (mb j x_1.2) (2 * ks j) ‖nu x_1.1 - x y‖ + …
  simp only [e1,e2,e3,e4,← mul_sum] at H
  --> H : 0 ≤ nn j * ∑ i, ∑ i_1, g i * g i_1 * Real.exp (-ks j * ‖x i - x i_1‖ ^ 2) + -nn j * ∑ i, g i * p i + (-nn j * ∑ i, g i * p i + cc j * nn j)
  rw [pairs _ fun i k => by rw [norm_sub_rev,mul_comm (g i)]] at H
  --> H : 0 ≤ nn j * (2 * ∑ i, ∑ j_1 < i, g i * g j_1 * Real.exp (-ks j * ‖x i - x j_1‖ ^ 2) + ∑ i, g i * g i * Real.exp (-ks j * ‖x i - x i‖ ^ 2)) + -nn j * ∑ i, g i * p i + …
  have l : ∑ i,∑ k∈Iio i,g i*g k*Real.exp (-ks j*‖x i-x k‖^2)≤∑ i,∑ k∈Iio i,Real.exp (-ks j*‖x i-x k‖^2) := sum_le_sum fun i _ => sum_le_sum fun k _ => mul_le_of_le_one_left (Real.exp_nonneg _) (mul_le_one₀ (min_le_right _ _) (g0 k) (min_le_right _ _))
  have e : ∑ i,hub (p i)=∑ i,g i*p i-(∑ i,g i*g i*Real.exp (-ks j*‖x i-x i‖^2))/2 := by
    rw [sum_div,← sum_sub_distrib];/-> ⊢ ∑ i, hub (p i) = ∑ x_1, (g x_1 * p x_1 - g x_1 * g x_1 * Real.exp (-ks j * ‖x x_1 - x x_1‖ ^ 2) / 2) -/ exact sum_congr rfl fun i _ => by simp [hub,g];/-> i : Fin 41;  x✝ : i ∈ univ  ⊢ min (p i) 1 * (p i - min (p i) 1 / 2) = min (p i) 1 * p i - min (p i) 1 * min (p i) 1 / 2 -/ ring
  refine le_trans (le_of_mul_le_mul_left ?_ n) l
  --> ⊢ nn j * (… - cc j / 2) ≤ nn j * ∑ i, ∑ k < i, g i * g k * Real.exp (-ks j * ‖x i - x k‖ ^ 2)
  rw [e];/-> ⊢ nn j * (∑ i, g i * p i - (∑ i, g i * g i * Real.exp (-ks j * ‖x i - x i‖ ^ 2)) / 2 - cc j / 2) ≤ … -/ linarith
lemma SKb (F:Facts) {r:ℝ} (r0:0<r) (h:r≤14) : SK r≤1/r ∧ 1/r≤1.0002*SK r+0.0000002/r^2 := by
  have p (r) : 0≤SK r := sum_nonneg fun j h => mul_nonneg (F.1 j (mem_range.1 h)).2.le (Real.exp_nonneg _)
  have m {r s} (a:0≤ r) (b:r≤ s) : SK s≤SK r := sum_le_sum fun j h => by obtain ⟨_,_⟩ := F.1 j (mem_range.1 h);simp only [neg_mul];/-> r0 : 0 < r✝;  h✝ : r✝ ≤ 14;  s : ℝ;  a : 0 ≤ r;  b : r ≤ s;  j : ℕ;  h : j ∈ range 42;  left✝ : 0 < ks j;  right✝ : 0 < kw j  ⊢ kw j * Real.exp (-(ks j * s ^ 2)) ≤ kw j * Real.exp (-(ks j * r ^ 2)) -/ gcongr
  suffices z : r*SK r≤1 ∧ 1≤1.0002*r*SK r+0.0000002/r from ⟨(le_div_iff₀' r0).2 z.1,(div_le_iff₀ r0).2 (z.2.trans_eq (by field_simp))⟩
  have g (i) : 0<rg i := by unfold rg;/-> ⊢ 0 < 2e-7 * Real.exp (↑i / 50000) -/ positivity
  obtain ⟨n,hn,l⟩ : ∃ n≤904000,r≤ rg n := ⟨_,le_rfl,h.trans F.2.1.2.le⟩
  induction n with
  --> hn : 0 ≤ 904000;  l : r ≤ rg 0
  | zero => exact ⟨(mul_le_mul l (m le_rfl r0.le) (p _) (g _).le).trans F.2.1.1,le_add_of_nonneg_of_le (by have := p r;positivity) ((one_le_div r0).2 (by simpa [rg] using l))⟩
  | succ n ih =>
    --> ih : n ≤ 904000 → r ≤ rg n → r * SK r ≤ 1 ∧ 1 ≤ 1.0002 * r * SK r + 2e-7 / r;  hn : n + 1 ≤ 904000
    --> l : r ≤ rg (n + 1)
    rcases le_total r (rg n) with k|k
    --> k : r ≤ rg n
    · exact ih (by omega) k
    --> k : rg n ≤ r
    obtain ⟨a,b⟩ := F.2.2.1 n hn
    --> a : rg (n + 1) * SK (rg n) ≤ 1;  b : 1 ≤ 1.0002 * rg n * SK (rg (n + 1)) + 2e-7 / rg (n + 1)
    refine ⟨(mul_le_mul l (m (g _).le k) (p _) (g _).le).trans a,b.trans ?_⟩
    --> ⊢ 1.0002 * rg n * SK (rg (n + 1)) + 2e-7 / rg (n + 1) ≤ 1.0002 * r * SK r + 2e-7 / r
    have := p (rg (n+1));have := m r0.le l;/-> this✝ : 0 ≤ SK (rg (n + 1));  this : SK (rg (n + 1)) ≤ SK r -/ gcongr
lemma diam {x y:Space} (a:x∈region) (b:y∈region) : ‖x-y‖≤14 := by
  have z {a b c:ℝ} (p:|a|<c) (q:|b|<c) : (a-b)^2≤(2*c)^2 := by rw [abs_lt] at p q;/-> p : -c < a ∧ a < c;  q : -c < b ∧ b < c -/ apply sq_le_sq' <;> linarith
  apply le_of_sq_le_sq _ (by norm_num)
  --> ⊢ ‖x - y‖ ^ 2 ≤ 14 ^ 2
  rw [n2];simp only [PiLp.sub_apply];/-> ⊢ (x.ofLp 0 - y.ofLp 0) ^ 2 + (x.ofLp 1 - y.ofLp 1) ^ 2 + (x.ofLp 2 - y.ofLp 2) ^ 2 ≤ 14 ^ 2 -/ linarith [z a.1 b.1,z a.2.1 b.2.1,z a.2.2 b.2.2]
def Pot (x:Fin 41→Space) := ∑ i,(∑ j∈Iio i,1/‖x i-x j‖-(24/‖x i-nu 0‖+17/‖x i-nu 1‖))+408/4.228
def C0 := 408/4.228-(∑ j∈range 20,kw j*cc j)/2
lemma potl (F:Facts) (x:Fin 41→Space) (h:∀ i,x i∈region) (n:∀ i j,i≠j→x i≠x j) : ∑ i,Vv (x i)+C0≤Pot x := by
  have a := sum_le_sum (s:=range 20) fun j hj => mul_le_mul_of_nonneg_left (ons F j (mem_range.1 hj) x) (F.1 j (by simp at hj;omega)).2.le
  --> a : ∑ i ∈ range 20, kw i * (∑ i_1, hub (ph 0 i ‖x i_1 - nu 0‖ + ph 1 i ‖x i_1 - nu 1‖) - cc i / 2) ≤ ∑ i ∈ range 20, kw i * ∑ i_1, ∑ k < i_1, Real.exp (-ks i * ‖x i_1 - x k‖ ^ 2)
  simp only [mul_sub,mul_sum,sum_sub_distrib,← mul_div_assoc,← sum_div] at a
  --> a : ∑ x_1 ∈ range 20, ∑ i, kw x_1 * hub (ph 0 x_1 ‖x i - nu 0‖ + ph 1 x_1 ‖x i - nu 1‖) - (∑ i ∈ range 20, kw i * cc i) / 2 ≤ ∑ x_1 ∈ range 20, ∑ x_2, ∑ i < x_2, kw x_1 * Real.exp (-ks x_1 * ‖x x_2 - x i‖ ^ 2)
  simp only [sum_comm (s:=range 20)] at a
  --> a : ∑ y, ∑ x_1 ∈ range 20, kw x_1 * hub (ph 0 x_1 ‖x y - nu 0‖ + ph 1 x_1 ‖x y - nu 1‖) - (∑ i ∈ range 20, kw i * cc i) / 2 ≤ ∑ x_1, ∑ y < x_1, ∑ x_2 ∈ range 20, kw x_2 * Real.exp (-ks x_2 * ‖x x_1 - x y‖ ^ 2)
  have b := a.trans (sum_le_sum fun i _ => sum_le_sum fun j hj => le_trans (sum_le_sum_of_subset_of_nonneg (range_mono (by omega)) fun j h _ => mul_nonneg (F.1 j (mem_range.1 h)).2.le (Real.exp_nonneg _)) (SKb F (norm_sub_pos_iff.2 (n i j (mem_Iio.1 hj).ne')) (diam (h i) (h j))).1)
  --> b : ∑ y, ∑ x_1 ∈ range 20, kw x_1 * hub (ph 0 x_1 ‖x y - nu 0‖ + ph 1 x_1 ‖x y - nu 1‖) - (∑ i ∈ range 20, kw i * cc i) / 2 ≤ ∑ i, ∑ i_1 < i, 1 / ‖x i - x i_1‖
  simp only [Vv,Uh,Pot,C0,sum_sub_distrib,sum_add_distrib,Nat.sub_zero];/-> ⊢ ∑ x_1, ∑ x_2 ∈ range 20, kw x_2 * hub (ph 0 x_2 ‖x x_1 - nu 0‖ + ph 1 x_2 ‖x x_1 - nu 1‖) - ∑ x_1, 24 / ‖x x_1 - nu 0‖ - ∑ x_1, 17 / ‖x x_1 - nu 1‖ + (408 / 4.228 - (∑ j ∈ range 20, kw j * cc j) / 2) ≤ ∑ x_1, ∑ j < x_1, 1 / ‖x x_1 - x j‖ - (∑ x_1, 24 / ‖x x_1 - nu 0‖ + ∑ x_1, 17 / ‖x x_1 - nu 1‖) + 408 / 4.228 -/ linarith

abbrev Cf (n) := Fin n→Space
instance haarCf (n) : (volume:Measure (Cf n)).IsAddHaarMeasure := Measure.pi.isAddHaarMeasure _
def Good {n} (f:Cf n→ℝ) := Sm f ∧ ∀ x i,x i∉region→f x=0
lemma pics {n} {f:Cf n→ℝ} (h:∀ x i,x i∉region→f x=0) : HasCompactSupport f := .intro (isCompact_univ_pi fun _ => cubeK) fun x hx => by
  --> ⊢ f x = 0
  simp at hx;obtain ⟨i,hi⟩ := hx;/-> i : Fin n;  hi : x i ∉ cube -/ exact h x i fun k => hi (rcube k)
lemma Good.i {n} {f g:Cf n→ℝ} (a:Good f) (b:Good g) : Integrable fun x => f x*g x := icm a.1.continuous b.1.continuous (pics b.2)
def ins {n} (i:Fin (n+1)) (x:Space) (y:Cf n) : Cf (n+1) := i.insertNth x y
lemma inss {n} (i:Fin (n+1)) : ContDiff ℝ (⊤:ℕ∞) fun p:Space×Cf n => ins i p.1 p.2 := by
  rw [contDiff_pi,i.forall_iff_succAbove];simp [ins];exact ⟨by fun_prop,fun _ => by fun_prop⟩
lemma fub {n} (μ:Measure Space) [SigmaFinite μ] (i:Fin (n+1)) {f:Cf (n+1)→ℝ} (h:Integrable f (.pi fun _ => μ)) : Integrable (fun y => ∫ x,f (ins i x y)∂μ) (.pi fun _ => μ) ∧ ∫ x,f x∂(.pi fun _ => μ)=∫ y,∫ x,f (ins i x y)∂μ∂(.pi fun _ => μ) := by
  have m := (measurePreserving_piFinSuccAbove (fun _ => μ) i).symm
  --> m : MeasurePreserving (⇑(MeasurableEquiv.piFinSuccAbove (fun x => Space) i).symm) (μ.prod (Measure.pi fun j => μ)) (Measure.pi fun x => μ)
  have j := (m.integrable_comp_emb (MeasurableEquiv.measurableEmbedding _)).2 h
  --> j : Integrable (f ∘ ⇑(MeasurableEquiv.piFinSuccAbove (fun x => Space) i).symm) (μ.prod (Measure.pi fun j => μ))
  exact ⟨j.integral_prod_right,(m.integral_comp' f).symm.trans (integral_prod_symm _ j)⟩
def Good.sl {n} {f:Cf (n+1)→ℝ} (h:Good f) (i:Fin (n+1)) (y:Cf n) : TF := ⟨fun x => f (ins i x y),h.1.comp ((inss i).comp (contDiff_id.prodMk contDiff_const)),fun x hx => h.2 _ i (by simpa [ins])⟩
section
variable (v:ℕ→TF)
def tp {n} (K:Fin n→ℕ) (x:Cf n) := ∏ i,(v (K i)).1 (x i)
lemma tpg {n} (K:Fin n→ℕ) : Good (tp v K) := ⟨contDiff_prod fun i _ => (v _).2.1.comp (contDiff_apply ℝ Space i),fun x i h => prod_eq_zero (mem_univ i) ((v _).2.2 _ h)⟩
def cf {n} (f:Cf n→ℝ) (K) := ∫ x,tp v K x*f x
def pcf {n} (f:Cf (n+1)→ℝ) (i k y) := ∫ x,(v k).1 x*f (ins i x y)
lemma pcg {n} {f:Cf (n+1)→ℝ} (h:Good f) (i k) : Good (pcf v f i k) := by
  constructor
  --> ⊢ Sm (pcf v f i k)
  · have := contDiffOn_convolution_right_with_param (μ:=volume) (n:=⊤) (ContinuousLinearMap.mul ℝ ℝ) (g:=fun y x => f (ins i (-x) y)) isOpen_univ cubeK.neg (fun y x _ hx => tz (h.sl i y) (-x) hx) (v k).2.1.continuous.locallyIntegrable (h.1.comp ((inss i).comp (contDiff_snd.neg.prodMk contDiff_fst))).contDiffOn
    --> this : ContDiffOn ℝ (↑⊤) (fun q => MeasureTheory.convolution (↑(v k)) (fun x => f (ins i (-x) q.1)) (ContinuousLinearMap.mul ℝ ℝ) volume q.2) (Set.univ ×ˢ Set.univ)
    rw [Set.univ_prod_univ,contDiffOn_univ] at this
    --> this : ContDiff ℝ ↑⊤ fun q => …
    unfold pcf
    --> ⊢ Sm fun y => ∫ (x : Space), ↑(v k) x * f (ins i x y)
    simpa [comp_def,MeasureTheory.convolution] using this.comp (contDiff_id.prodMk (contDiff_const (c:=0)))
  --> ⊢ ∀ (x : Cf n) (i_1 : Fin n), x i_1 ∉ region → pcf v f i k x = 0
  intro y j hj
  --> y : Cf n;  j : Fin n;  hj : y j ∉ region  ⊢ pcf v f i k y = 0
  simp [pcf,fun x => h.2 (ins i x y) (i.succAbove j) (by simpa [ins])]
open ENNReal in
lemma wpar {n} (P:∀ f:Cf n→ℝ,Good f→∑' K,ENNReal.ofReal (cf v f K^2)=.ofReal (∫ x,f x^2)) {f:Cf (n+1)→ℝ} (h:Good f) (i) (w:ℕ→ℝ≥0∞) : ∑' K,w (K i)*.ofReal (cf v f K^2)=∫⁻ y,∑' k,w k*.ofReal (pcf v f i k y^2) := by
  have g := pcg v h i
  --> g : ∀ (k : ℕ), Good (pcf v f i k)
  rw [← (Fin.insertNthEquiv (fun _ => ℕ) i).tsum_eq,ENNReal.tsum_prod',lintegral_tsum fun k => by have := (g k).1.continuous;/-> k : ℕ;  this : Continuous (pcf v f i k)  ⊢ AEMeasurable (fun y => w k * ENNReal.ofReal (pcf v f i k y ^ 2)) volume -/ fun_prop]
  --> ⊢ ∑' (a : ℕ) (b : Fin n → ℕ), w ((Fin.insertNthEquiv (fun x => ℕ) i) (a, b) i) * ENNReal.ofReal (cf v f ((Fin.insertNthEquiv (fun x => ℕ) i) (a, b)) ^ 2) = ∑' (i_1 : ℕ), ∫⁻ (a : Cf n), w i_1 * ENNReal.ofReal (pcf v f i i_1 a ^ 2)
  refine tsum_congr fun k => ?_
  --> k : ℕ
  --> ⊢ ∑' (b : Fin n → ℕ), w ((Fin.insertNthEquiv (fun x => ℕ) i) (k, b) i) * ENNReal.ofReal (cf v f ((Fin.insertNthEquiv (fun x => ℕ) i) (k, b)) ^ 2) = ∫⁻ (a : Cf n), w k * ENNReal.ofReal (pcf v f i k a ^ 2)
  have c := (g k).1.continuous
  --> c : Continuous (pcf v f i k)
  rw [lintegral_const_mul _ (by fun_prop),← ofReal_integral_eq_lintegral_ofReal (isq c (pics (g k).2)) (.of_forall fun _ => sq_nonneg _),← P _ (g k),← ENNReal.tsum_mul_left]
  --> ⊢ … = ∑' (i_1 : Fin n → ℕ), w k * ENNReal.ofReal (cf v (pcf v f i k) i_1 ^ 2)
  refine tsum_congr fun K => ?_
  --> K : Fin n → ℕ
  --> ⊢ w ((Fin.insertNthEquiv (fun x => ℕ) i) (k, K) i) * ENNReal.ofReal (cf v f ((Fin.insertNthEquiv (fun x => ℕ) i) (k, K)) ^ 2) = w k * ENNReal.ofReal (cf v (pcf v f i k) K ^ 2)
  have : cf v f (i.insertNth k K)=cf v (pcf v f i k) K := by
    refine (fub volume i ((tpg v _).i h)).2.trans (integral_congr_ae (.of_forall fun y => ?_))
    --> y : Fin n → Space
    --> ⊢ (fun y => ∫ (x : Space), tp v (i.insertNth k K) (ins i x y) * f (ins i x y) ∂volume) y = (fun x => tp v K x * pcf v f i k x) y
    simp only [pcf,← integral_const_mul];congr 1;ext x
    --> x : Space
    --> ⊢ tp v (i.insertNth k K) (ins i x y) * f (ins i x y) = tp v K y * (↑(v k) x * f (ins i x y))
    simp [tp,Fin.prod_univ_succAbove _ i,ins];/-> ⊢ (↑(v k) x * ∏ x, ↑(v (K x)) (y x)) * f (i.insertNth x y) = (∏ x, ↑(v (K x)) (y x)) * (↑(v k) x * f (i.insertNth x y)) -/ ring
  simp [Fin.insertNthEquiv,this]
lemma pars (H:∀ u:TF,HasSum (fun k => (∫ x,(v k).1 x*u.1 x)^2) (∫ x,u.1 x^2)) (n) : ∀ f:Cf n→ℝ,Good f→∑' K,ENNReal.ofReal (cf v f K^2)=.ofReal (∫ x,f x^2) := by
  induction n with
  --> ⊢ ∀ (f : Cf 0 → ℝ), Good f → ∑' (K : Fin 0 → ℕ), ENNReal.ofReal (cf v f K ^ 2) = ENNReal.ofReal (∫ (x : Cf 0), f x ^ 2)
  | zero => intro f _;/-> f : Cf 0 → ℝ;  a✝ : Good f -/ simp [cf,tp,integral_unique,Measure.real,volume_pi]
  | succ n ih =>
    --> ih : ∀ (f : Cf n → ℝ), Good f → ∑' (K : Fin n → ℕ), ENNReal.ofReal (cf v f K ^ 2) = ENNReal.ofReal (∫ (x : Cf n), f x ^ 2)
    --> ⊢ ∀ (f : Cf (n + 1) → ℝ), Good f → ∑' (K : Fin (n + 1) → ℕ), ENNReal.ofReal (cf v f K ^ 2) = ENNReal.ofReal (∫ (x : Cf (n + 1)), f x ^ 2)
    intro f h
    --> f : Cf (n + 1) → ℝ;  h : Good f
    have w := wpar v ih h 0 fun _ => 1
    --> w : ∑' (K : Fin (n + 1) → ℕ), 1 * ENNReal.ofReal (cf v f K ^ 2) = ∫⁻ (y : Cf n), ∑' (k : ℕ), 1 * ENNReal.ofReal (pcf v f 0 k y ^ 2)
    simp only [one_mul] at w
    --> w : ∑' (K : Fin (n + 1) → ℕ), ENNReal.ofReal (cf v f K ^ 2) = ∫⁻ (y : Cf n), ∑' (k : ℕ), ENNReal.ofReal (pcf v f 0 k y ^ 2)
    obtain ⟨a,b⟩ := fub volume 0 (isq (μ:=volume) h.1.continuous (pics h.2))
    --> a : Integrable (fun y => ∫ (x : Space), f (ins 0 x y) ^ 2 ∂volume) (Measure.pi fun x => volume)
    --> b : (∫ (x : Fin (n + 1) → Space), f x ^ 2 ∂Measure.pi fun x => volume) = ∫ (y : Fin n → Space), ∫ (x : Space), f (ins 0 x y) ^ 2 ∂volume ∂Measure.pi fun x => volume
    simp only [← volume_pi] at a b
    --> a : Integrable (fun y => ∫ (x : Space), f (ins 0 x y) ^ 2 ∂volume) volume
    --> b : ∫ (x : Fin (n + 1) → Space), f x ^ 2 ∂volume = ∫ (y : Fin n → Space), … ∂volume
    rw [w,b,ofReal_integral_eq_lintegral_ofReal a (.of_forall fun _ => by positivity)]
    --> ⊢ ∫⁻ (y : Cf n), ∑' (k : ℕ), ENNReal.ofReal (pcf v f 0 k y ^ 2) = ∫⁻ (x : Cf n), ENNReal.ofReal (∫ (x_1 : Space), f (ins 0 x_1 x) ^ 2 ∂volume) ∂volume
    refine lintegral_congr fun y => ?_
    --> y : Cf n
    --> ⊢ ∑' (k : ℕ), ENNReal.ofReal (pcf v f 0 k y ^ 2) = ENNReal.ofReal (∫ (x : Space), f (ins 0 x y) ^ 2 ∂volume)
    have := H (h.sl 0 y)
    --> this : HasSum (fun k => (∫ (x : Space), ↑(v k) x * ↑(h.sl 0 y) x) ^ 2) (∫ (x : Space), ↑(h.sl 0 y) x ^ 2)
    exact (ENNReal.ofReal_tsum_of_nonneg (fun _ => sq_nonneg _) this.summable).symm.trans (congrArg _ this.tsum_eq)
end
def GF (n) : Submodule ℝ (Cf n→ℝ) where
  carrier := {f | Good f}
  add_mem' a b := ⟨a.1.add b.1,fun x i h => by simp [a.2 x i h,b.2 x i h]⟩
  zero_mem' := ⟨contDiff_const,by simp⟩
  smul_mem' c f a := ⟨a.1.const_smul c,fun x i h => by simp [a.2 x i h]⟩
lemma pperm {n up} {f:Cf n→ℝ} (h:Pauli up f) (σ:Equiv.Perm (Fin n)) : (∀ i,(σ i).1<up↔i.1<up)→∀ x,f (x∘σ)=((σ.sign:ℤ):ℝ)*f x := by
  induction e:#σ.support using Nat.strong_induction_on generalizing σ with | _ m ih =>
  --> m : ℕ
  --> ih : ∀ m_1 < m, ∀ (σ : Equiv.Perm (Fin n)), #σ.support = m_1 → (∀ (i : Fin n), ↑(σ i) < up ↔ ↑i < up) → ∀ (x : Fin n → Space), f (x ∘ ⇑σ) = ↑↑(Equiv.Perm.sign σ) * f x
  --> e : #σ.support = m
  intro s x
  --> s : ∀ (i : Fin n), ↑(σ i) < up ↔ ↑i < up;  x : Fin n → Space
  by_cases z:σ=1
  --> z : σ = 1
  · simp [z]
  --> z : ¬σ = 1
  obtain ⟨i,hi⟩ : ∃ i,σ i≠i := by simpa [Equiv.ext_iff] using z
  have := ih _ (e ▸ Equiv.Perm.card_support_swap_mul hi) _ rfl (fun j => by have := s i;have := s j;simp only [Equiv.Perm.mul_apply,Equiv.swap_apply_def];grind) (x∘Equiv.swap i (σ i))
  --> this : f ((x ∘ ⇑(Equiv.swap i (σ i))) ∘ ⇑(Equiv.swap i (σ i) * σ)) = ↑↑(Equiv.Perm.sign (Equiv.swap i (σ i) * σ)) * f (x ∘ ⇑(Equiv.swap i (σ i)))
  rw [h i _ hi.symm (s i).symm] at this
  --> this : f ((x ∘ ⇑(Equiv.swap i (σ i))) ∘ ⇑(Equiv.swap i (σ i) * σ)) = ↑↑(Equiv.Perm.sign (Equiv.swap i (σ i) * σ)) * -f x
  simpa [comp_def,hi.symm] using this
lemma cfp {n up} (v) {f:Cf n→ℝ} (h:Pauli up f) (σ:Equiv.Perm (Fin n)) (s:∀ i,(σ i).1<up↔i.1<up) (K) : cf v f (K∘σ)=((σ.sign:ℤ):ℝ)*cf v f K := by
  unfold cf
  --> ⊢ ∫ (x : Cf n), tp v (K ∘ ⇑σ) x * f x = ↑↑(Equiv.Perm.sign σ) * ∫ (x : Cf n), tp v K x * f x
  rw [← (volume_measurePreserving_piCongrLeft (fun _ => Space) σ).symm.integral_comp',← integral_const_mul]
  --> ⊢ ∫ (x : Fin n → Space), tp v (K ∘ ⇑σ) ((MeasurableEquiv.piCongrLeft (fun x => Space) σ).symm x) * f ((MeasurableEquiv.piCongrLeft (fun x => Space) σ).symm x) = ∫ (a : Cf n), ↑↑(Equiv.Perm.sign σ) * (tp v K a * f a)
  congr 1;ext x
  --> x : Fin n → Space  ⊢ … = ↑↑(Equiv.Perm.sign σ) * (tp v K x * f x)
  change tp v (K∘σ) (x∘σ)*f (x∘σ)=_
  --> ⊢ tp v (K ∘ ⇑σ) (x ∘ ⇑σ) * f (x ∘ ⇑σ) = ↑↑(Equiv.Perm.sign σ) * (tp v K x * f x)
  rw [pperm h σ s,show tp v (K∘σ) (x∘σ)=tp v K x from Equiv.prod_comp σ fun i => (v (K i)).1 (x i)];/-> ⊢ tp v K x * (↑↑(Equiv.Perm.sign σ) * f x) = ↑↑(Equiv.Perm.sign σ) * (tp v K x * f x) -/ ring
lemma ferm {n m up} (v:ℕ→TF) (o:∀ a b,a≠b→∫ x,(v a).1 x*(v b).1 x=0) (o1:∀ a,∫ x,(v a).1 x*(v a).1 x≤1) (f:Fin m→Cf n→ℝ) (g:∀ a,Good (f a)) (p:∀ a,Pauli up (f a)) (of:∀ a b,∫ x,f a x*f b x=if a=b then 1 else 0) (w:ℕ→ℝ) (w0:∀ k,0≤ w k) (S:Finset (Fin n→ℕ)) (M) (hM:∀ K∈S,∀ i,K i<M) : ∑ K∈S,(∏ i,w (K i))*∑ a,cf v (f a) K^2≤(∏ k∈range M,(1+w k))^2 := by
  let L (K:Fin n→ℕ) (i:Fin n) := (decide (i.1<up),K i)
  rw [← sum_filter_of_ne (p:=fun K => Injective (L K)) fun K _ h i j e => by
    --> K : Fin n → ℕ;  x✝ : K ∈ S;  h : (∏ i, w (K i)) * ∑ a, cf v (f a) K ^ 2 ≠ 0;  i j : Fin n
    --> e : L K i = L K j  ⊢ i = j
    by_contra ne
    --> ne : ¬i = j  ⊢ False
    simp only [L,Prod.mk.injEq,decide_eq_decide] at e
    --> e : (↑i < up ↔ ↑j < up) ∧ K i = K j
    have z (a) : cf v (f a) K=0 := by
      have := cfp v (p a) (.swap i j) (fun k => by rw [Equiv.swap_apply_def];grind) K
      --> this : cf v (f a) (K ∘ ⇑(Equiv.swap i j)) = ↑↑(Equiv.Perm.sign (Equiv.swap i j)) * cf v (f a) K
      rw [show K∘Equiv.swap i j=K from funext (Equiv.apply_swap_eq_self e.2)] at this
      --> this : cf v (f a) K = ↑↑(Equiv.Perm.sign (Equiv.swap i j)) * cf v (f a) K
      simp [ne] at this;/-> this : cf v (f a) K = -cf v (f a) K -/ linarith
    simp [z] at h]
  --> ⊢ ∑ x ∈ S with Injective (L x), (∏ i, w (x i)) * ∑ a, cf v (f a) x ^ 2 ≤ (∏ k ∈ range M, (1 + w k)) ^ 2
  rw [show (∏ k∈range M,(1+w k))^2=∏ q∈(univ:Finset Bool)×ˢrange M,(1+w q.2) by simp [prod_product],prod_one_add,← sum_fiberwise_of_maps_to (g:=fun K => univ.image (L K)) (t:=((univ:Finset Bool)×ˢrange M).powerset) fun K h => mem_powerset.2 (image_subset_iff.2 fun i _ => mem_product.2 ⟨mem_univ _,mem_range.2 (hM K (mem_filter.1 h).1 i)⟩)]
  --> ⊢ ∑ j ∈ (univ ×ˢ range M).powerset, ∑ i ∈ {x ∈ S | Injective (L x)} with image (L i) univ = j, (∏ i_1, w (i i_1)) * ∑ a, cf v (f a) i ^ 2 ≤ ∑ t ∈ (univ ×ˢ range M).powerset, ∏ i ∈ t, w i.2
  refine sum_le_sum fun T _ => ?_
  --> T : Finset (Bool × ℕ);  x✝ : T ∈ (univ ×ˢ range M).powerset
  --> ⊢ ∑ i ∈ {x ∈ S | Injective (L x)} with image (L i) univ = T, … ≤ ∏ i ∈ T, w i.2
  generalize hA : filter (fun K => univ.image (L K)=T) _=A
  --> A : Finset (Fin n → ℕ);  hA : {K ∈ {x ∈ S | Injective (L x)} | image (L K) univ = T} = A
  --> ⊢ ∑ i ∈ A, (∏ i_1, w (i i_1)) * ∑ a, cf v (f a) i ^ 2 ≤ ∏ i ∈ T, w i.2
  have H (K) (h:K∈A) : Injective (L K) ∧ univ.image (L K)=T := by simp only [← hA,mem_filter] at h;/-> h : (K ∈ S ∧ Injective (L K)) ∧ image (L K) univ = T -/ tauto
  rw [sum_congr rfl (g:=fun K => (∏ q∈T,w q.2)*∑ a,cf v (f a) K^2) fun K h => by rw [← (H K h).2,prod_image (H K h).1.injOn],← mul_sum]
  --> ⊢ (∏ q ∈ T, w q.2) * ∑ i ∈ A, ∑ a, cf v (f a) i ^ 2 ≤ ∏ i ∈ T, w i.2
  refine mul_le_of_le_one_right (prod_nonneg fun _ _ => w0 _) ?_
  --> ⊢ ∑ i ∈ A, ∑ a, cf v (f a) i ^ 2 ≤ 1
  rcases A.eq_empty_or_nonempty with rfl|⟨J,hJ⟩
  --> hA : {K ∈ {x ∈ S | Injective (L x)} | image (L K) univ = T} = ∅
  --> H : ∀ K ∈ ∅, Injective (L K) ∧ image (L K) univ = T  ⊢ ∑ i ∈ ∅, ∑ a, cf v (f a) i ^ 2 ≤ 1
  · simp
  --> J : Fin n → ℕ;  hJ : J ∈ A
  have : ∀ K∈A,∃ s:ℝ,s^2=1 ∧ ∀ a,cf v (f a) K=s*cf v (f a) J := by
    intro K h
    --> K : Fin n → ℕ;  h : K ∈ A
    have e (i) : ∃ j,L J j=L K i := by
      have := mem_image_of_mem (L K) (mem_univ i);rw [(H K h).2,← (H J hJ).2] at this;/-> this : L K i ∈ image (L J) univ -/ simpa using this
    choose t e using e
    --> t : Fin n → Fin n;  e : ∀ (i : Fin n), L J (t i) = L K i
    let σ : Equiv.Perm _ := Equiv.ofBijective t (Finite.injective_iff_bijective.1 fun i j z => (H K h).1 (by rw [← e,← e,z]))
    simp only [L,Prod.mk.injEq,decide_eq_decide] at e
    --> e : ∀ (i : Fin n), (↑(t i) < up ↔ ↑i < up) ∧ J (t i) = K i
    refine ⟨(σ.sign:ℤ),by rcases Int.units_eq_one_or σ.sign with h|h <;> simp [h],fun a => ?_⟩
    --> a : Fin m  ⊢ cf v (f a) K = ↑↑(Equiv.Perm.sign σ) * cf v (f a) J
    rw [← cfp v (p a) σ fun i => (e i).1];congr 1;ext i;/-> i : Fin n  ⊢ K i = (J ∘ ⇑σ) i -/ exact (e i).2.symm
  choose! s s1 s2 using this
  --> s : (Fin n → ℕ) → ℝ;  s1 : ∀ K ∈ A, s K ^ 2 = 1
  --> s2 : ∀ K ∈ A, ∀ (a : Fin m), cf v (f a) K = s K * cf v (f a) J
  let B : GF n→ₗ[ℝ]GF n→ₗ[ℝ]ℝ := mkB (fun f g => ∫ x,f.1 x*g.1 x) (by simp [mul_comm]) (fun u v w => by simp [add_mul];exact integral_add (Good.i u.2 w.2) (Good.i v.2 w.2)) (by simp [mul_assoc,integral_const_mul])
  have sy (u v) : B u v=B v u := by simp [B,mkB,mul_comm]
  let u (a) : GF n := ⟨f a,g a⟩
  let t (K) : GF n := ⟨tp v K,tpg v K⟩
  have uu (a b) : B (u a) (u b)=if a=b then 1 else 0 := of a b
  have tu (K a) : B (t K) (u a)=cf v (f a) K := rfl
  have tt (K J) : B (t K) (t J)=∏ i,∫ x,(v (K i)).1 x*(v (J i)).1 x := by
    rw [← integral_fintype_prod_volume_eq_prod];simp only [prod_mul_distrib];/-> ⊢ (B (t K)) (t J) = ∫ (x : Fin n → Space), (∏ x_1, ↑(v (K x_1)) (x x_1)) * ∏ x_1, ↑(v (J x_1)) (x x_1) -/ rfl
  have po (u) : 0≤B u u := integral_nonneg fun _ => mul_self_nonneg _
  clear_value B u t
  let P := ∑ K∈A,s K•t K
  have Pu (a) : B P (u a)=#A*cf v (f a) J := by
    simp only [P,map_sum,LinearMap.sum_apply];rw [← nsmul_eq_mul]
    --> ⊢ ∑ d ∈ A, (B (s d • t d)) (u a) = #A • cf v (f a) J
    exact sum_eq_card_nsmul fun K h => by simp [tu,s2 K h,← mul_assoc,← sq,s1 K h]
  have PP : B P P≤#A•(1:ℝ) := by
    simp only [P,map_sum,LinearMap.sum_apply]
    --> ⊢ ∑ x ∈ A, ∑ d ∈ A, (B (s d • t d)) (s x • t x) ≤ #A • 1
    refine sum_le_card_nsmul _ _ _ fun K h => ?_
    --> K : Fin n → ℕ;  h : K ∈ A  ⊢ ∑ d ∈ A, (B (s d • t d)) (s K • t K) ≤ 1
    rw [sum_eq_single_of_mem K h fun J _ ne => by
      --> hJ : J✝ ∈ A;  s2 : ∀ K ∈ A, ∀ (a : Fin m), cf v (f a) K = s K * cf v (f a) J✝
      --> Pu : ∀ (a : Fin m), (B P) (u a) = ↑(#A) * cf v (f a) J✝;  ne : J ≠ K
      --> ⊢ (B (s J • t J)) (s K • t K) = 0
      obtain ⟨i,hi⟩ := ne_iff.1 ne
      --> i : Fin n;  hi : J i ≠ K i
      simp [show B (t J) (t K)=0 from (tt _ _).trans (prod_eq_zero (mem_univ i) (o _ _ hi))]]
    --> ⊢ (B (s K • t K)) (s K • t K) ≤ 1
    simp [← mul_assoc,← sq,s1 K h];rw [tt]
    --> ⊢ ∏ i, ∫ (x : Space), ↑(v (K i)) x * ↑(v (K i)) x ≤ 1
    exact prod_le_one (fun _ _ => integral_nonneg fun _ => mul_self_nonneg _) fun _ _ => o1 _
  clear_value P
  have z : 0≤B (P-∑ a,B P (u a)•u a) (P-∑ a,B P (u a)•u a) := po _
  simp [uu,sy (u _) P] at z
  --> z : ∑ x, (B P) (u x) * (B P) (u x) ≤ (B P) P
  simp only [← sq,Pu,mul_pow,← mul_sum] at z
  --> z : ↑(#A) ^ 2 * ∑ i, cf v (f i) J ^ 2 ≤ (B P) P
  rw [sum_eq_card_nsmul (b:=∑ a,cf v (f a) J^2) fun K h => by simp [s2 K h,mul_pow,s1 K h]]
  --> ⊢ #A • ∑ a, cf v (f a) J ^ 2 ≤ 1
  rw [nsmul_eq_mul] at PP ⊢
  --> PP : (B P) P ≤ ↑(#A) * 1  ⊢ ↑(#A) * ∑ a, cf v (f a) J ^ 2 ≤ 1
  exact le_of_mul_le_mul_left (by linarith) (show (0:ℝ)<#A from Nat.cast_pos.2 (card_pos.2 ⟨J,hJ⟩))
abbrev Sy (up) := (molecule 41 up nuclei).confine region
def gi (f:Cf 41→ℝ) (i:Fin 41) (x) := ∑ k,DD f x (Pi.single i (ee k))^2
lemma stg {up f} (h:(Sy up).IsState f) : Good f := ⟨h.1,fun x i n => by_contra fun z => n (h.2.2.1.2 x z i)⟩
lemma ene (up f) : (Sy up).energy f=∫ x,(∑ i,gi f i x/2+Pot x*f x^2) := by
  have := nud;simp [nu] at this
  --> this : ‖!₂[0, 0, -1.753] - !₂[0, 0, 2.475]‖ = 4.228
  simp [Particles.energy,Sy,Particles.confine,Particles.restrict,molecule,kinetic,coulomb,nuclei,nuclearRepulsion,gi,DD,Pot,nu,sum_div,this];norm_num
def dif (i j:Fin 41) : Cf 41→L[ℝ]Space := ContinuousLinearMap.proj (R:=ℝ) (φ:=fun _:Fin 41 => Space) i-ContinuousLinearMap.proj (R:=ℝ) (φ:=fun _:Fin 41 => Space) j
section
variable {f:Cf 41→ℝ} (g:Good f)
include g
lemma Good.gi (i) : Integrable (gi f i) := integrable_finset_sum _ fun _ _ => iD2 g.1 (pics g.2) _
lemma Good.c {u:Cf 41→ℝ} (c:Continuous u) : Integrable fun x => u x*f x^2 := icm c (g.1.pow 2).continuous (csq (pics g.2))
lemma Good.n (i c) (z:ℝ) : Integrable fun x => z/‖x i-c‖*f x^2 := icoul g.1 (pics g.2) (.proj i) c (fun k => Pi.single i (ee k)) (by simp) z
lemma Good.pot : Integrable fun x => Pot x*f x^2 := by
  simp only [Pot,add_mul,sum_mul,sub_mul]
  --> ⊢ Integrable (fun x => ∑ x_1, (∑ i < x_1, 1 / ‖x x_1 - x i‖ * f x ^ 2 - (24 / ‖x x_1 - nu 0‖ * f x ^ 2 + 17 / ‖x x_1 - nu 1‖ * f x ^ 2)) + 408 / 4.228 * f x ^ 2) volume
  refine (integrable_finset_sum _ fun i _ => (integrable_finset_sum _ fun j h => ?_).sub ((g.n _ _ _).add (g.n _ _ _))).add (g.c continuous_const)
  --> i : Fin 41;  x✝ : i ∈ univ;  j : Fin 41;  h : j ∈ Iio i
  --> ⊢ Integrable (fun a => 1 / ‖a i - a j‖ * f a ^ 2) volume
  simpa [dif] using icoul (μ:=volume) g.1 (pics g.2) (dif i j) 0 (fun k => Pi.single i (ee k)) (by simp [dif,(mem_Iio.1 h).ne]) 1
end
lemma zup (F:Facts) (ec:Ec≤0) (up m) (f:Fin m→Cf 41→ℝ) (h:∀ a,(Sy up).IsState (f a)) (of:∀ a b,a≠b→∫ x,f a x*f b x=0) : ∑ a,Real.exp (-(Sy up).energy (f a)/0.1)≤Real.exp (2*LZ-10*(C0+41*mu-0.0041)) := by
  obtain ⟨v,o,o1,H⟩ := onebody F
  --> v : ℕ → ↥TF;  o : ∀ (a b : ℕ), a ≠ b → ∫ (x : Space), ↑(v a) x * ↑(v b) x = 0
  --> o1 : ∀ (a : ℕ), ∫ (x : Space), ↑(v a) x * ↑(v a) x ≤ 1
  --> H : ∀ (u : ↥TF), HasSum (fun k => (∫ (x : Space), ↑(v k) x * ↑u x) ^ 2) (∫ (x : Space), ↑u x ^ 2) ∧ ∀ (n : ℕ), ∑ k ∈ range n, lv k * (∫ (x : Space), ↑(v k) x * ↑u x) ^ 2 ≤ ∫ (x : Space), gr (↑u) x / 2 + (Vv x + 1000) * ↑u x ^ 2
  have P := pars v fun u => (H u).1
  --> P : ∀ (n : ℕ) (f : Cf n → ℝ), Good f → ∑' (K : Fin n → ℕ), ENNReal.ofReal (cf v f K ^ 2) = ENNReal.ofReal (∫ (x : Cf n), f x ^ 2)
  have l0 (k) : 0≤ lv k := by have := levp F k;unfold lv;/-> this : 0 < lev k  ⊢ 0 ≤ 0.99999999 * (0.99999999 * lev k) -/ positivity
  let E (a) := (Sy up).energy (f a)+(41000-C0)
  have hs {u:(Fin 41→ℕ)→ℝ} {c} (p:∀ K,0≤ u K) (h:∑' K,ENNReal.ofReal (u K)≤.ofReal c) : HasSum u (∑' K,ENNReal.ofReal (u K)).toReal := by
    rw [ENNReal.tsum_toReal_eq (by simp)]
    --> ⊢ HasSum u (∑' (a : Fin 41 → ℕ), (ENNReal.ofReal (u a)).toReal)
    simpa only [ENNReal.toReal_ofReal (p _)] using ENNReal.hasSum_toReal (ne_top_of_le_ne_top (by simp) h)
  have s1 (a) : HasSum (fun K => cf v (f a) K^2) 1 := by
    have e := P _ _ (stg (h a))
    --> e : ∑' (K : Fin 41 → ℕ), ENNReal.ofReal (cf v (f a) K ^ 2) = ENNReal.ofReal (∫ (x : Cf 41), f a x ^ 2)
    have := hs (fun _ => sq_nonneg _) e.le
    --> this : HasSum (fun x => cf v (f a) x ^ 2) (∑' (K : Fin 41 → ℕ), ENNReal.ofReal (cf v (f a) K ^ 2)).toReal
    simpa [e,(h a).2.2.2] using this
  have s2 (a) : ∃ e≤E a,HasSum (fun K => ∑ i,lv (K i)*cf v (f a) K^2) e := by
    have g := stg (h a)
    --> g : Good (f a)
    let q (i x) := gi (f a) i x/2+(Vv (x i)+1000)*f a x^2
    have iq (i) : Integrable (q i) := ((g.gi i).div_const _).add ((((g.c (u:=fun x => Uh 0 ‖x i-nu 0‖ ‖x i-nu 1‖+1000) (by fun_prop)).sub (g.n i (nu 0) 24)).sub (g.n i (nu 1) 17)).congr (.of_forall fun x => by simp [Vv];/-> i : Fin 41;  x : Cf 41  ⊢ (Uh 0 ‖x i - nu 0‖ ‖x i - nu 1‖ + 1000) * f a x ^ 2 - 24 / ‖x i - nu 0‖ * f a x ^ 2 - 17 / ‖x i - nu 1‖ * f a x ^ 2 = (Uh 0 ‖x i - nu 0‖ ‖x i - nu 1‖ - 24 / ‖x i - nu 0‖ - 17 / ‖x i - nu 1‖ + 1000) * f a x ^ 2 -/ ring))
    have z (i) : ∃ e≤∫ x,q i x,HasSum (fun K => lv (K i)*cf v (f a) K^2) e := by
      have b (y n) : ∑ k∈range n,lv k*pcf v (f a) i k y^2≤∫ x,q i (ins i x y) := by
        refine ((H (g.sl i y)).2 n).trans_eq ?_
        --> ⊢ ∫ (x : Space), gr (↑(g.sl i y)) x / 2 + (Vv x + 1000) * ↑(g.sl i y) x ^ 2 = ∫ (x : Space), q i (ins i x y)
        have d (x w) : DD (g.sl i y).1 x w=DD (f a) (ins i x y) (Pi.single i w) := by
          have e (x) : update (ins i 0 y) i x=ins i x y := by simp [ins]
          have := congrArg (· w) ((g.1.d _).hasFDerivAt.comp x (hasFDerivAt_update (𝕜:=ℝ) (ins i 0 y) (i:=i) x)).fderiv
          --> this : (fderiv ℝ (f a ∘ update (ins i 0 y) i) x) w = (fderiv ℝ (f a) (update (ins i 0 y) i x) ∘SL ContinuousLinearMap.pi (Pi.single i (ContinuousLinearMap.id ℝ Space))) w
          simp only [comp_def,e] at this
          --> this : (fderiv ℝ (fun x => f a (ins i x y)) x) w = (fderiv ℝ (f a) (ins i x y) ∘SL …) w
          refine this.trans (congrArg (fderiv ℝ (f a) _) (funext fun j => ?_))
          --> j : Fin 41
          --> ⊢ ↑(ContinuousLinearMap.pi (Pi.single i (ContinuousLinearMap.id ℝ Space))) w j = Pi.single i w j
          by_cases z:j=i
          --> z : j = i
          · subst z;/-> e : ∀ (x : Space), update (ins j 0 y) j x = ins j x y;  this : (fderiv ℝ (fun x => f a (ins j x y)) x) w = (fderiv ℝ (f a) (ins j x y) ∘SL ContinuousLinearMap.pi (Pi.single j (ContinuousLinearMap.id ℝ Space))) w  ⊢ ↑(ContinuousLinearMap.pi (Pi.single j (ContinuousLinearMap.id ℝ Space))) w j = Pi.single j w j -/ simp
          --> z : ¬j = i
          simp [z]
        simp only [gr,d];/-> ⊢ ∫ (x : Space), (∑ x_1, DD (f a) (ins i x y) (Pi.single i (ee x_1)) ^ 2) / 2 + (Vv x + 1000) * ↑(g.sl i y) x ^ 2 = ∫ (x : Space), q i (ins i x y) -/ simp [q,gi,Good.sl,ins]
      have b0 (y) : 0≤∫ x,q i (ins i x y) := b y 0
      obtain ⟨j,e⟩ := fub volume i (iq i)
      --> j : Integrable (fun y => ∫ (x : Space), q i (ins i x y) ∂volume) (Measure.pi fun x => volume)
      --> e : (∫ (x : Fin (40 + 1) → Space), q i x ∂Measure.pi fun x => volume) = ∫ (y : Fin 40 → Space), ∫ (x : Space), q i (ins i x y) ∂volume ∂Measure.pi fun x => volume
      simp only [← volume_pi] at j e
      --> j : Integrable (fun y => ∫ (x : Space), q i (ins i x y) ∂volume) volume
      --> e : ∫ (x : Fin (40 + 1) → Space), q i x ∂volume = ∫ (y : Fin 40 → Space), … ∂volume
      have l : ∑' K,ENNReal.ofReal (lv (K i)*cf v (f a) K^2)≤.ofReal (∫ x,q i x) := by
        simp only [ENNReal.ofReal_mul (l0 _)]
        --> ⊢ ∑' (K : Fin 41 → ℕ), ENNReal.ofReal (lv (K i)) * ENNReal.ofReal (cf v (f a) K ^ 2) ≤ …
        rw [wpar v (P 40) g i fun k => .ofReal (lv k),e,ofReal_integral_eq_lintegral_ofReal j (.of_forall b0)]
        --> ⊢ ∫⁻ (y : Cf 40), ∑' (k : ℕ), ENNReal.ofReal (lv k) * ENNReal.ofReal (pcf v (f a) i k y ^ 2) ≤ ∫⁻ (x : Cf 40), ENNReal.ofReal (∫ (x_1 : Space), q i (ins i x_1 x) ∂volume) ∂volume
        refine lintegral_mono fun y => ENNReal.tsum_le_of_sum_range_le fun n => ?_
        --> y : Cf 40;  n : ℕ
        --> ⊢ ∑ i_1 ∈ range n, ENNReal.ofReal (lv i_1) * ENNReal.ofReal (pcf v (f a) i i_1 y ^ 2) ≤ ENNReal.ofReal (∫ (x : Space), q i (ins i x y) ∂volume)
        simp only [← ENNReal.ofReal_mul (l0 _)]
        --> ⊢ ∑ x ∈ range n, ENNReal.ofReal (lv x * pcf v (f a) i x y ^ 2) ≤ …
        rw [← ENNReal.ofReal_sum_of_nonneg fun k _ => mul_nonneg (l0 k) (sq_nonneg _)]
        --> ⊢ ENNReal.ofReal (∑ i_1 ∈ range n, lv i_1 * pcf v (f a) i i_1 y ^ 2) ≤ …
        exact ENNReal.ofReal_le_ofReal (b y n)
      exact ⟨_,ENNReal.toReal_le_of_le_ofReal (e ▸ integral_nonneg b0) l,hs (fun K => mul_nonneg (l0 _) (sq_nonneg _)) l⟩
    choose e e1 e2 using z
    --> e : Fin 41 → ℝ;  e1 : ∀ (i : Fin 41), e i ≤ ∫ (x : Cf 41), q i x
    --> e2 : ∀ (i : Fin 41), HasSum (fun K => lv (K i) * cf v (f a) K ^ 2) (e i)
    refine ⟨_,(sum_le_sum fun i _ => e1 i).trans ?_,hasSum_sum fun i _ => e2 i⟩
    --> ⊢ ∑ i, ∫ (x : Cf 41), q i x ≤ E a
    have ie := (integrable_finset_sum univ fun i _ => (g.gi i).div_const 2).fun_add g.pot
    --> ie : Integrable (fun i => ∑ i_1, gi (f a) i_1 i / 2 + Pot i * f a i ^ 2) volume
    have ic := g.c (continuous_const (y:=41000-C0))
    --> ic : Integrable (fun x => (41000 - C0) * f a x ^ 2) volume
    have ae : ∀ᵐ x:Cf 41,∀ i j,i≠j→x i≠x j := by
      simp only [ae_all_iff];intro i j n
      --> i j : Fin 41;  n : i ≠ j  ⊢ ∀ᵐ (a : Cf 41), a i ≠ a j
      have := Measure.addHaar_submodule volume (LinearMap.ker (dif i j).toLinearMap) fun h => by
        --> h : (↑(dif i j)).ker = ⊤  ⊢ False
        have := Submodule.eq_top_iff'.1 h (Pi.single i (ee 0));/-> this : Pi.single i (ee 0) ∈ (↑(dif i j)).ker -/ simp [dif,n.symm] at this
      --> this : volume ↑(↑(dif i j)).ker = 0
      exact (measure_eq_zero_iff_ae_notMem.1 this).mono fun x h e => h (sub_eq_zero.2 e)
    have := integral_mono_ae (integrable_finset_sum univ fun i _ => iq i) (ie.fun_add ic) (ae.mono fun x hx => by
      --> x : Cf 41;  hx : ∀ (i j : Fin 41), i ≠ j → x i ≠ x j
      --> ⊢ (fun a => ∑ i, q i a) x ≤ (fun i => ∑ i_1, gi (f a) i_1 i / 2 + Pot i * f a i ^ 2 + (41000 - C0) * f a i ^ 2) x
      simp only [q,sum_add_distrib,← sum_mul,sum_const,card_fin,nsmul_eq_mul]
      --> ⊢ ∑ x_1, gi (f a) x_1 x / 2 + (∑ x_1, Vv (x x_1) + ↑41 * 1000) * f a x ^ 2 ≤ ∑ i, gi (f a) i x / 2 + Pot x * f a x ^ 2 + (41000 - C0) * f a x ^ 2
      by_cases z:f a x=0
      --> z : f a x = 0
      · simp [z]
      --> z : ¬f a x = 0
      push_cast
      --> ⊢ ∑ x_1, gi (f a) x_1 x / 2 + (∑ x_1, Vv (x x_1) + 41 * 1000) * f a x ^ 2 ≤ …
      linarith [mul_le_mul_of_nonneg_right (potl F x ((h a).2.2.1.2 x z) hx) (sq_nonneg (f a x))])
    --> this : ∫ (x : Cf 41), ∑ i, q i x ≤ ∫ (x : Cf 41), ∑ i, gi (f a) i x / 2 + Pot x * f a x ^ 2 + (41000 - C0) * f a x ^ 2
    rwa [integral_finset_sum _ fun i _ => iq i,integral_add ie ic,← ene up,integral_const_mul,(h a).2.2.2,mul_one] at this
  choose e e1 e2 using s2
  --> e : Fin m → ℝ;  e1 : ∀ (a : Fin m), e a ≤ E a
  --> e2 : ∀ (a : Fin m), HasSum (fun K => ∑ i, lv (K i) * cf v (f a) K ^ 2) (e a)
  let X (a) := Real.exp (10*(41*(mu+999.9999)-E a))
  have T := hasSum_le_of_sum_le (c:=Real.exp LZ^2) (hasSum_sum (s:=univ) fun a _ => (((s1 a).mul_left (1+10*E a)).sub ((e2 a).mul_left 10)).mul_left (X a)) fun S => by
    --> S : Finset (Fin 41 → ℕ)
    --> ⊢ ∑ i ∈ S, ∑ i_1, X i_1 * ((1 + 10 * E i_1) * cf v (f i_1) i ^ 2 - 10 * ∑ i_2, lv (i i_2) * cf v (f i_1) i ^ 2) ≤ Real.exp LZ ^ 2
    refine le_trans ?_ ((ferm (up:=up) v o o1 f (fun a => stg (h a)) (fun a => (h a).2.2.1.1) (fun a b => by
      --> a b : Fin m  ⊢ ∫ (x : Cf 41), f a x * f b x = if a = b then 1 else 0
      split_ifs with z
      --> z : a = b  ⊢ ∫ (x : Cf 41), f a x * f b x = 1
      · simpa only [z,sq] using (h b).2.2.2
      --> z : ¬a = b  ⊢ ∫ (x : Cf 41), f a x * f b x = 0
      exact of a b z) (fun k => Real.exp (10*(mu+999.9999-lv k))) (fun _ => Real.exp_nonneg _) S (k0+(S.sup (fun K => univ.sup K)+1)) fun K h i => by
      --> K : Fin 41 → ℕ;  h : K ∈ S;  i : Fin 41  ⊢ K i < k0 + ((S.sup fun K => univ.sup K) + 1)
      have : K i≤S.sup (fun K => univ.sup K) := (le_sup (mem_univ i)).trans (le_sup (f:=fun K => univ.sup K) h)
      omega).trans (pow_le_pow_left₀ (by positivity) (prodb F ec _) 2))
    --> ⊢ … ≤ ∑ K ∈ S, (∏ i, Real.exp (10 * (mu + 999.9999 - lv (K i)))) * ∑ a, cf v (f a) K ^ 2
    refine sum_le_sum fun K _ => ?_
    --> K : Fin 41 → ℕ;  x✝ : K ∈ S
    --> ⊢ ∑ i, X i * ((1 + 10 * E i) * cf v (f i) K ^ 2 - 10 * ∑ i_1, lv (K i_1) * cf v (f i) K ^ 2) ≤ …
    rw [mul_sum];refine sum_le_sum fun a _ => ?_
    --> a : Fin m;  x✝ : a ∈ univ
    --> ⊢ X a * ((1 + 10 * E a) * cf v (f a) K ^ 2 - 10 * ∑ i, lv (K i) * cf v (f a) K ^ 2) ≤ … * cf v (f a) K ^ 2
    rw [show ∏ i,Real.exp (10*(mu+999.9999-lv (K i)))=X a*Real.exp (10*(E a-∑ i,lv (K i))) by
      rw [← Real.exp_sum,← Real.exp_add,← mul_sum,sum_sub_distrib];simp;ring,← sum_mul]
    --> ⊢ X a * ((1 + 10 * E a) * cf v (f a) K ^ 2 - 10 * ((∑ i, lv (K i)) * cf v (f a) K ^ 2)) ≤ X a * Real.exp (10 * (E a - ∑ i, lv (K i))) * cf v (f a) K ^ 2
    linarith [mul_le_mul_of_nonneg_left (Real.add_one_le_exp (10*(E a-∑ i,lv (K i)))) (show 0≤X a*cf v (f a) K^2 by positivity)]
  --> T : ∑ i, X i * ((1 + 10 * E i) * 1 - 10 * e i) ≤ Real.exp LZ ^ 2
  rw [Real.exp_sub,le_div_iff₀ (Real.exp_pos _),two_mul,Real.exp_add,← sq,sum_mul]
  --> ⊢ ∑ i, Real.exp (-(Sy up).energy (f i) / 0.1) * Real.exp (10 * (C0 + 41 * mu - 41e-4)) ≤ Real.exp LZ ^ 2
  refine (sum_le_sum fun a _ => le_trans ?_ (le_mul_of_one_le_right (Real.exp_nonneg _) (by linarith [e1 a]))).trans T
  --> a : Fin m;  x✝ : a ∈ univ
  --> ⊢ Real.exp (-(Sy up).energy (f a) / 0.1) * … ≤ Real.exp (10 * (41 * (mu + 999.9999) - E a))
  rw [← Real.exp_add,Real.exp_le_exp];simp only [E,show ∀ x:ℝ,x/0.1=10*x from fun x => by ring];/-> ⊢ 10 * -(Sy up).energy (f a) + 10 * (C0 + 41 * mu - 41e-4) ≤ 10 * (41 * (mu + 999.9999) - ((Sy up).energy (f a) + (41000 - C0))) -/ linarith

def HI {X} [MeasurableSpace X] (μ:Measure X) (f:X→ℝ) (v:ℝ) := Integrable f μ ∧ ∫ x,f x∂μ=v
section
variable {X:Type} [MeasurableSpace X] {μ:Measure X} {f g:X→ℝ} {a b:ℝ}
lemma HI.cg (h:HI μ f a) (e:∀ x,g x=f x) (k:b=a) : HI μ g b := by rwa [funext e,k]
lemma HI.mul (h:HI μ f a) (c:ℝ) : HI μ (fun x => c*f x) (c*a) := ⟨h.1.const_mul c,by rw [integral_const_mul,h.2]⟩
lemma HI.add (h:HI μ f a) (k:HI μ g b) : HI μ (fun x => f x+g x) (a+b) := ⟨h.1.add k.1,by rw [integral_add h.1 k.1,h.2,k.2]⟩
lemma HI.sum {ι} (s:Finset ι) {f:ι→X→ℝ} {a:ι→ℝ} (h:∀ i∈s,HI μ (f i) (a i)) : HI μ (fun x => ∑ i∈s,f i x) (∑ i∈s,a i) := …  -- left out, as it's much like another proof
end
def rm : Measure Space := volume.restrict region
instance : IsFiniteMeasure rm := isFiniteMeasure_restrict.2 (measure_ne_top_of_subset rcube cubeK.measure_ne_top)
abbrev pm (n) : Measure (Cf n) := .pi fun _ => rm
def Om (n) : Set (Cf n) := Set.univ.pi fun _ => region
lemma rop : IsOpen region := by
  refine .and ?_ (.and ?_ ?_) <;> exact isOpen_lt (by fun_prop) (by fun_prop)
lemma oop (n) : IsOpen (Om n) := isOpen_set_pi Set.finite_univ fun _ _ => rop
lemma pme (n) : pm n=volume.restrict (Om n) := (Measure.restrict_pi_pi _ _).symm
lemma pci {n} {f:Cf n→ℝ} (c:Continuous f) : Integrable f (pm n) := by
  rw [pme];/-> ⊢ Integrable f (volume.restrict (Om n)) -/ exact (c.continuousOn.integrableOn_compact (isCompact_univ_pi fun _ => cubeK)).mono_set (Set.pi_mono fun _ _ => rcube)
lemma rci {f:Space×Space→ℝ} (c:Continuous f) : Integrable f (rm.prod rm) := by
  rw [rm,Measure.prod_restrict];/-> ⊢ Integrable f ((volume.prod volume).restrict (region ×ˢ region)) -/ exact (c.continuousOn.integrableOn_compact (cubeK.prod cubeK)).mono_set (Set.prod_mono rcube rcube)
lemma prod1 {n} (i:Fin n) (w:Space→ℝ) (a:Fin n→Space→ℝ) : ∫ x,w (x i)*∏ k∈univ.erase i,a k (x k)∂pm n=(∫ x,w x∂rm)*∏ k∈univ.erase i,∫ x,a k x∂rm := by
  have := integral_fintype_prod_eq_prod (μ:=fun _ => rm) (update a i w)
  --> this : (∫ (x : Fin n → Space), ∏ i_1, update a i w i_1 (x i_1) ∂Measure.pi fun x => rm) = ∏ i_1, ∫ (x : Space), update a i w i_1 x ∂rm
  simp only [← mul_prod_erase univ _ (mem_univ i),update_self] at this
  --> this : (∫ (x : Fin n → Space), w (x i) * ∏ i_1 ∈ univ.erase i, update a i w i_1 (x i_1) ∂Measure.pi fun x => rm) = (∫ (x : Space), w x ∂rm) * ∏ i_1 ∈ univ.erase i, …
  refine Eq.trans ?_ (this.trans ?_)
  --> ⊢ … = ∫ (x : Fin n → Space), w (x i) * ∏ i_1 ∈ univ.erase i, update a i w i_1 (x i_1) ∂Measure.pi fun x => rm
  · congr 1;ext x;congr 1;/-> x : Cf n  ⊢ ∏ k ∈ univ.erase i, a k (x k) = ∏ i_1 ∈ univ.erase i, update a i w i_1 (x i_1) -/ exact prod_congr rfl fun k h => by simp [ne_of_mem_erase h]
  --> ⊢ (∫ (x : Space), w x ∂rm) * ∏ i_1 ∈ univ.erase i, ∫ (x : Space), update a i w i_1 x ∂rm = …
  congr 1;/-> ⊢ ∏ i_1 ∈ univ.erase i, ∫ (x : Space), update a i w i_1 x ∂rm = ∏ k ∈ univ.erase i, ∫ (x : Space), a k x ∂rm -/ exact prod_congr rfl fun k h => by simp [ne_of_mem_erase h]
lemma prod2 {n} (i:Fin (n+1)) (j:Fin n) (u:Space×Space→ℝ) (cu:Continuous u) (a:Fin (n+1)→Space→ℝ) (c:∀ k,Continuous (a k)) : ∫ x,u (x i,x (i.succAbove j))*∏ k,a k (x k)∂pm (n+1)=(∫ p,u p*(a i p.1*a (i.succAbove j) p.2)∂rm.prod rm)*∏ k∈univ.erase j,∫ x,a (i.succAbove k) x∂rm := by
  rw [(fub rm i (pci (by fun_prop))).2,integral_prod_symm _ (rci (by fun_prop)),← prod1]
  --> ⊢ (∫ (y : Fin n → Space), ∫ (x : Space), u (ins i x y i, ins i x y (i.succAbove j)) * ∏ k, a k (ins i x y k) ∂rm ∂Measure.pi fun x => rm) = ∫ (x : Cf n), (∫ (x_1 : Space), u (x_1, x j) * (a i (x_1, x j).1 * a (i.succAbove j) (x_1, x j).2) ∂rm) * ∏ k ∈ univ.erase j, a (i.succAbove k) (x k) ∂pm n
  congr 1;ext y;rw [← integral_mul_const];congr 1;ext x
  --> y : Fin n → Space;  x : Space
  --> ⊢ … = u (x, y j) * (a i (x, y j).1 * a (i.succAbove j) (x, y j).2) * ∏ k ∈ univ.erase j, a (i.succAbove k) (y k)
  rw [Fin.prod_univ_succAbove _ i,← mul_prod_erase univ _ (mem_univ j)];/-> ⊢ … * (a i (ins i x y i) * (a (i.succAbove j) (ins i x y (i.succAbove j)) * ∏ x_1 ∈ univ.erase j, a (i.succAbove x_1) (ins i x y (i.succAbove x_1)))) = … -/ simp [ins,mul_assoc]
section
open Equiv
variable {n:ℕ}
def SG (n) : Finset (Perm (Fin n)) := {σ | ∀ i,(σ i).1<21↔i.1<21}
lemma mSG {σ} : σ∈SG n↔∀ i,(σ i).1<21↔i.1<21 := by simp [SG]
lemma SGp : (0:ℝ)<#(SG n) := Nat.cast_pos.2 (card_pos.2 ⟨1,by simp [mSG]⟩)
attribute [irreducible] SG
def sn (σ:Perm (Fin n)) : ℝ := (σ.sign:ℤ)
lemma sn2 (σ:Perm (Fin n)) : sn σ*sn σ=1 := by rcases Int.units_eq_one_or σ.sign with h|h <;> simp [sn,h]
lemma sns (σ:Perm (Fin n)) {i j} (h:i≠j) : sn (σ*Equiv.swap i j)= -sn σ := by simp [sn,h]
lemma SGs {σ} (h:σ∈SG n) (i j) : σ*Equiv.swap i j∈SG n↔(i.1<21↔j.1<21) := by
  rw [mSG] at *;simp only [Perm.mul_apply,h]
  --> h : ∀ (i : Fin n), ↑(σ i) < 21 ↔ ↑i < 21
  --> ⊢ (∀ (i_1 : Fin n), ↑((Equiv.swap i j) i_1) < 21 ↔ ↑i_1 < 21) ↔ (↑i < 21 ↔ ↑j < 21)
  exact ⟨fun h => by simpa using h j,fun h k => by rw [swap_apply_def];/-> h : ↑i < 21 ↔ ↑j < 21;  k : Fin n  ⊢ ↑(if k = i then j else if k = j then i else k) < 21 ↔ ↑k < 21 -/ split_ifs <;> simp_all⟩
variable (φ:Fin n→Space→ℝ)
def Sl (x:Cf n) := ∑ σ∈SG n,sn σ*∏ k,φ (σ k) (x k)
lemma Slp : Pauli 21 (Sl φ) := fun i j h s x => by
  --> ⊢ Sl φ (x ∘ ⇑(Equiv.swap i j)) = -Sl φ x
  unfold Sl;rw [← sum_neg_distrib]
  --> ⊢ ∑ σ ∈ SG n, sn σ * ∏ k, φ (σ k) ((x ∘ ⇑(Equiv.swap i j)) k) = ∑ x_1 ∈ SG n, -(sn x_1 * ∏ k, φ (x_1 k) (x k))
  refine sum_nbij' (·*Equiv.swap i j) (·*Equiv.swap i j) (fun _ h => (SGs h i j).2 s) (fun _ h => (SGs h i j).2 s) (by simp) (by simp) fun σ _ => ?_
  --> σ : Perm (Fin n);  x✝ : σ ∈ SG n
  --> ⊢ … = -(sn (σ * Equiv.swap i j) * ∏ k, φ ((σ * Equiv.swap i j) k) (x k))
  rw [sns _ h,← Equiv.prod_comp (Equiv.swap i j)];/-> ⊢ sn σ * ∏ i_1, φ (σ ((Equiv.swap i j) i_1)) ((x ∘ ⇑(Equiv.swap i j)) ((Equiv.swap i j) i_1)) = -(-sn σ * …) -/ simp
def ON := ∀ i j:Fin n,(i.1<21↔j.1<21)→∫ x,φ i x*φ j x∂rm=if i=j then 1 else 0
def S1 (w:Fin n→Space→ℝ) (i) (x:Cf n) := ∑ σ∈SG n,sn σ*(w (σ i) (x i)*∏ k∈univ.erase i,φ (σ k) (x k))
lemma sla1 (c:∀ i,Continuous (φ i)) (o:ON φ) (w:Fin n→Space→ℝ) (cw:∀ i,Continuous (w i)) (u:Space→ℝ) (cu:Continuous u) : HI (pm n) (fun x => ∑ i,u (x i)*S1 φ w i x^2) (#(SG n)*∑ i,∫ x,u x*(w i x*w i x)∂rm) := by
  have k (i) (σ τ:Perm (Fin n)) : HI (pm n) _ _ := ⟨pci (f:=fun x => u (x i)*(w (σ i) (x i)*w (τ i) (x i))*∏ k∈univ.erase i,φ (σ k) (x k)*φ (τ k) (x k)) (by fun_prop),prod1 i (fun x => u x*(w (σ i) x*w (τ i) x)) fun k x => φ (σ k) x*φ (τ k) x⟩
  --> k : ∀ (i : Fin n) (σ τ : Perm (Fin n)), HI (pm n) (fun x => u (x i) * (w (σ i) (x i) * w (τ i) (x i)) * ∏ k ∈ univ.erase i, φ (σ k) (x k) * φ (τ k) (x k)) ((∫ (x : Space), u x * (w (σ i) x * w (τ i) x) ∂rm) * ∏ k ∈ univ.erase i, ∫ (x : Space), φ (σ k) x * φ (τ k) x ∂rm)
  refine (HI.sum univ fun i _ => .sum (SG n) fun σ _ => .sum (SG n) fun τ _ => (k i σ τ).mul (sn σ*sn τ)).cg (fun x => ?_) ?_
  --> x : Cf n
  --> ⊢ ∑ i, u (x i) * S1 φ w i x ^ 2 = ∑ i, ∑ i_1 ∈ SG n, ∑ i_2 ∈ SG n, sn i_1 * sn i_2 * (u (x i) * (w (i_1 i) (x i) * w (i_2 i) (x i)) * ∏ k ∈ univ.erase i, φ (i_1 k) (x k) * φ (i_2 k) (x k))
  · simp only [S1,sq,sum_mul_sum];simp only [mul_sum,prod_mul_distrib];congr! 3;ring
  --> ⊢ ↑(#(SG n)) * … = ∑ i, ∑ i_1 ∈ SG n, ∑ i_2 ∈ SG n, sn i_1 * sn i_2 * ((∫ (x : Space), u x * (w (i_1 i) x * w (i_2 i) x) ∂rm) * ∏ k ∈ univ.erase i, ∫ (x : Space), φ (i_1 k) x * φ (i_2 k) x ∂rm)
  rw [sum_comm,← nsmul_eq_mul,← sum_const];refine sum_congr rfl fun σ hs => ?_
  --> σ : Perm (Fin n);  hs : σ ∈ SG n
  --> ⊢ … = ∑ x, ∑ i ∈ SG n, sn σ * sn i * ((∫ (x_1 : Space), u x_1 * (w (σ x) x_1 * w (i x) x_1) ∂rm) * ∏ k ∈ univ.erase x, ∫ (x : Space), φ (σ k) x * φ (i k) x ∂rm)
  rw [← Equiv.sum_comp σ];refine sum_congr rfl fun i _ => ?_
  --> i : Fin n;  x✝ : i ∈ univ
  --> ⊢ ∫ (x : Space), u x * (w (σ i) x * w (σ i) x) ∂rm = ∑ i_1 ∈ SG n, sn σ * sn i_1 * ((∫ (x : Space), u x * (w (σ i) x * w (i_1 i) x) ∂rm) * ∏ k ∈ univ.erase i, ∫ (x : Space), φ (σ k) x * φ (i_1 k) x ∂rm)
  rw [sum_eq_single_of_mem σ hs]
  --> ⊢ … = sn σ * sn σ * ((∫ (x : Space), u x * (w (σ i) x * w (σ i) x) ∂rm) * ∏ k ∈ univ.erase i, ∫ (x : Space), φ (σ k) x * φ (σ k) x ∂rm)
  · simp [sn2,o _ _ Iff.rfl]
  --> ⊢ ∀ b ∈ SG n, b ≠ σ → sn σ * sn b * ((∫ (x : Space), u x * (w (σ i) x * w (b i) x) ∂rm) * ∏ k ∈ univ.erase i, ∫ (x : Space), φ (σ k) x * φ (b k) x ∂rm) = 0
  intro τ ht ne
  --> τ : Perm (Fin n);  ht : τ ∈ SG n;  ne : τ ≠ σ
  --> ⊢ sn σ * sn τ * ((∫ (x : Space), u x * (w (σ i) x * w (τ i) x) ∂rm) * ∏ k ∈ univ.erase i, ∫ (x : Space), φ (σ k) x * φ (τ k) x ∂rm) = 0
  obtain ⟨k,a,b⟩ : ∃ k,k≠i ∧ σ k≠τ k := by
    by_contra! h;refine ne (Equiv.ext fun k => ?_)
    --> h : ∀ (k : Fin n), k ≠ i → σ k = τ k;  k : Fin n  ⊢ τ k = σ k
    obtain ⟨l,e⟩ := σ.surjective (τ i)
    --> l : Fin n;  e : σ l = τ i
    have := τ.injective.eq_iff (a:=l) (b:=i)
    --> this : τ l = τ i ↔ l = i
    grind
  rw [prod_eq_zero (i:=k) (by simpa) (by rw [o _ _ ((mSG.1 hs k).trans (mSG.1 ht k).symm),if_neg b])];/-> ⊢ sn σ * sn τ * ((∫ (x : Space), u x * (w (σ i) x * w (τ i) x) ∂rm) * 0) = 0 -/ simp
def pd (i j:Fin n) (p:Space×Space) := φ i p.1*φ i p.1*(φ j p.2*φ j p.2)-(if (i.1<21↔j.1<21) then 1 else 0)*(φ i p.1*φ j p.1*(φ j p.2*φ i p.2))
lemma SlD (s:∀ i,Sm (φ i)) (x i v) : DD (Sl φ) x (Pi.single i v)=S1 φ (fun a y => DD (φ a) y v) i x := by
  have h (a k) : HasFDerivAt (fun x:Cf n => φ a (x k)) _ x := ((s a).d (x k)).hasFDerivAt.comp x (hasFDerivAt_apply (𝕜:=ℝ) k x)
  --> h : ∀ (a k : Fin n), HasFDerivAt (fun x => φ a (x k)) (fderiv ℝ (φ a) (x k) ∘SL ContinuousLinearMap.proj k) x
  have : HasFDerivAt (Sl φ) _ x := HasFDerivAt.fun_sum (u:=SG n) fun σ _ => (HasFDerivAt.finset_prod (u:=univ) fun k _ => h (σ k) k).const_mul (sn σ)
  --> this : HasFDerivAt (Sl φ) (∑ i ∈ SG n, sn i • ∑ i_1, (∏ j ∈ univ.erase i_1, φ (i j) (x j)) • fderiv ℝ (φ (i i_1)) (x i_1) ∘SL ContinuousLinearMap.proj i_1) x
  rw [DD,this.fderiv,ContinuousLinearMap.sum_apply];refine sum_congr rfl fun σ _ => ?_
  --> σ : Perm (Fin n);  x✝ : σ ∈ SG n
  --> ⊢ (sn σ • ∑ i, (∏ j ∈ univ.erase i, φ (σ j) (x j)) • fderiv ℝ (φ (σ i)) (x i) ∘SL ContinuousLinearMap.proj i) (Pi.single i v) = sn σ * ((fun a y => DD (φ a) y v) (σ i) (x i) * ∏ k ∈ univ.erase i, φ (σ k) (x k))
  rw [ContinuousLinearMap.smul_apply,ContinuousLinearMap.sum_apply,Fintype.sum_eq_single i fun k h => by simp [h]]
  --> ⊢ sn σ • ((∏ j ∈ univ.erase i, φ (σ j) (x j)) • …) (Pi.single i v) = …
  simp [DD,mul_comm]
lemma sla2 (φ:Fin (n+1)→Space→ℝ) (c:∀ i,Continuous (φ i)) (o:ON φ) (u:Space×Space→ℝ) (cu:Continuous u) : HI (pm (n+1)) (fun x => ∑ i,∑ j,u (x i,x (i.succAbove j))*Sl φ x^2) (#(SG (n+1))*∫ p,u p*∑ i,∑ j,pd φ i j p∂rm.prod rm) := by
  have k (i:Fin (n+1)) (j) (σ τ:Perm (Fin (n+1))) : HI (pm _) _ _ := ⟨pci (f:=fun x => u (x i,x (i.succAbove j))*∏ k,φ (σ k) (x k)*φ (τ k) (x k)) (by fun_prop),prod2 i j u cu (fun k x => φ (σ k) x*φ (τ k) x) (by fun_prop)⟩
  --> k : ∀ (i : Fin (n + 1)) (j : Fin n) (σ τ : Perm (Fin (n + 1))), HI (pm (n + 1)) (fun x => u (x i, x (i.succAbove j)) * ∏ k, φ (σ k) (x k) * φ (τ k) (x k)) ((∫ (p : Space × Space), u p * (φ (σ i) p.1 * φ (τ i) p.1 * (φ (σ (i.succAbove j)) p.2 * φ (τ (i.succAbove j)) p.2)) ∂rm.prod rm) * ∏ k ∈ univ.erase j, ∫ (x : Space), φ (σ (i.succAbove k)) x * φ (τ (i.succAbove k)) x ∂rm)
  refine (HI.sum univ fun i _ => .sum univ fun j _ => .sum (SG _) fun σ _ => .sum (SG _) fun τ _ => (k i j σ τ).mul (sn σ*sn τ)).cg (fun x => ?_) ?_
  --> x : Cf (n + 1)
  --> ⊢ … = ∑ i, ∑ i_1, ∑ i_2 ∈ SG (n + 1), ∑ i_3 ∈ SG (n + 1), sn i_2 * sn i_3 * (u (x i, x (i.succAbove i_1)) * ∏ k, φ (i_2 k) (x k) * φ (i_3 k) (x k))
  · simp only [Sl,sq,sum_mul_sum];simp only [mul_sum,prod_mul_distrib];congr! 4;/-> x✝³ : Fin (n + 1);  a✝³ : x✝³ ∈ univ;  x✝² : Fin n;  a✝² : x✝² ∈ univ;  x✝¹ : Perm (Fin (n + 1));  a✝¹ : x✝¹ ∈ SG (n + 1);  x✝ : Perm (Fin (n + 1));  a✝ : x✝ ∈ SG (n + 1)  ⊢ u (x x✝³, x (x✝³.succAbove x✝²)) * ((sn x✝¹ * ∏ k, φ (x✝¹ k) (x k)) * (sn x✝ * ∏ k, φ (x✝ k) (x k))) = sn x✝¹ * sn x✝ * (u (x x✝³, x (x✝³.succAbove x✝²)) * ((∏ x_1, φ (x✝¹ x_1) (x x_1)) * ∏ x_1, φ (x✝ x_1) (x x_1))) -/ ring
  --> ⊢ ↑(#(SG (n + 1))) * … = ∑ i, ∑ i_1, ∑ i_2 ∈ SG (n + 1), ∑ i_3 ∈ SG (n + 1), sn i_2 * sn i_3 * ((∫ (p : Space × Space), u p * (φ (i_2 i) p.1 * φ (i_3 i) p.1 * (φ (i_2 (i.succAbove i_1)) p.2 * φ (i_3 (i.succAbove i_1)) p.2)) ∂rm.prod rm) * ∏ k ∈ univ.erase i_1, ∫ (x : Space), φ (i_2 (i.succAbove k)) x * φ (i_3 (i.succAbove k)) x ∂rm)
  clear k
  have e : ∫ p,u p*∑ i,∑ j,pd φ i j p∂rm.prod rm=∑ i,∑ j,∫ p,u p*pd φ i j p∂rm.prod rm := by
    simp only [mul_sum];/-> ⊢ ∫ (p : Space × Space), ∑ x, ∑ i, u p * pd φ x i p ∂rm.prod rm = … -/ exact (HI.sum _ fun i _ => .sum _ fun j _ => ⟨rci (by unfold pd;fun_prop),rfl⟩).2
  have cm (f:Fin (n+1)→Fin n→Perm (Fin (n+1))→ℝ) : ∑ i,∑ j,∑ s∈SG _,f i j s=∑ s∈SG _,∑ i,∑ j,f i j s := by simp only [sum_comm (s:=univ) (t:=SG _)]
  --> cm : ∀ (f : Fin (n + 1) → Fin n → Perm (Fin (n + 1)) → ℝ), ∑ i, ∑ j, ∑ s ∈ SG (n + 1), f i j s = ∑ s ∈ SG (n + 1), ∑ i, ∑ j, f i j s
  rw [e,cm];clear cm
  --> ⊢ ↑(#(SG (n + 1))) * ∑ i, ∑ j, ∫ (p : Space × Space), u p * pd φ i j p ∂rm.prod rm = ∑ s ∈ SG (n + 1), ∑ i, ∑ j, ∑ i_1 ∈ SG (n + 1), sn s * sn i_1 * ((∫ (p : Space × Space), u p * (φ (s i) p.1 * φ (i_1 i) p.1 * (φ (s (i.succAbove j)) p.2 * φ (i_1 (i.succAbove j)) p.2)) ∂rm.prod rm) * ∏ k ∈ univ.erase j, ∫ (x : Space), φ (s (i.succAbove k)) x * φ (i_1 (i.succAbove k)) x ∂rm)
  rw [← nsmul_eq_mul,← sum_const];refine sum_congr rfl fun σ hs => ?_
  --> σ : Perm (Fin (n + 1));  hs : σ ∈ SG (n + 1)
  --> ⊢ … = ∑ i, ∑ j, ∑ i_1 ∈ SG (n + 1), sn σ * sn i_1 * ((∫ (p : Space × Space), u p * (φ (σ i) p.1 * φ (i_1 i) p.1 * (φ (σ (i.succAbove j)) p.2 * φ (i_1 (i.succAbove j)) p.2)) ∂rm.prod rm) * ∏ k ∈ univ.erase j, ∫ (x : Space), φ (σ (i.succAbove k)) x * φ (i_1 (i.succAbove k)) x ∂rm)
  refine (Equiv.sum_comp σ _).symm.trans (Fintype.sum_congr (M:=ℝ) _ _ fun i => ?_)
  --> i : Fin (n + 1)  ⊢ ∑ j, ∫ (p : Space × Space), u p * pd φ (σ i) j p ∂rm.prod rm = …
  rw [← Equiv.sum_comp σ,Fin.sum_univ_succAbove _ i,show ∫ p,u p*pd φ (σ i) (σ i) p∂rm.prod rm=0 by simp [pd],zero_add]
  --> ⊢ ∑ i_1, ∫ (p : Space × Space), u p * pd φ (σ i) (σ (i.succAbove i_1)) p ∂rm.prod rm = …
  refine sum_congr rfl fun j _ => ?_
  --> j : Fin n;  x✝ : j ∈ univ
  --> ⊢ ∫ (p : Space × Space), u p * pd φ (σ i) (σ (i.succAbove j)) p ∂rm.prod rm = …
  have ij := (Fin.succAbove_ne i j).symm
  --> ij : i ≠ i.succAbove j
  have z (τ) (ht:τ∈SG _) (a:τ≠σ) (b:τ≠σ*Equiv.swap i (i.succAbove j)) : ∏ k∈univ.erase j,∫ x,φ (σ (i.succAbove k)) x*φ (τ (i.succAbove k)) x∂rm=0 := by
    by_contra h
    --> h : ¬∏ k ∈ univ.erase j, ∫ (x : Space), φ (σ (i.succAbove k)) x * φ (τ (i.succAbove k)) x ∂rm = 0
    --> ⊢ False
    have q (k) (a:k≠i) (b:k≠i.succAbove j) : σ k=τ k := by
      obtain ⟨l,rfl⟩ := Fin.exists_succAbove_eq a
      --> l : Fin n;  a : i.succAbove l ≠ i;  b : i.succAbove l ≠ i.succAbove j
      --> ⊢ σ (i.succAbove l) = τ (i.succAbove l)
      by_contra m
      --> m : ¬σ (i.succAbove l) = τ (i.succAbove l)  ⊢ False
      exact h (prod_eq_zero (i:=l) (by simpa using b) (by rw [o _ _ ((mSG.1 hs _).trans (mSG.1 ht _).symm),if_neg m]))
    clear h e
    generalize i.succAbove j=J at *
    --> J : Fin (n + 1);  ij : i ≠ J;  b : τ ≠ σ * Equiv.swap i J
    --> q : ∀ (k : Fin (n + 1)), k ≠ i → k ≠ J → σ k = τ k
    obtain ⟨l,e⟩ := σ.surjective (τ i)
    --> l : Fin (n + 1);  e : σ l = τ i
    obtain ⟨m,f⟩ := σ.surjective (τ J)
    --> m : Fin (n + 1);  f : σ m = τ J
    have := τ.injective.eq_iff (a:=l) (b:=i);have := τ.injective.eq_iff (a:=m) (b:=J);have := τ.injective.eq_iff (a:=i) (b:=J)
    --> this✝¹ : τ l = τ i ↔ l = i;  this✝ : τ m = τ J ↔ m = J;  this : τ i = τ J ↔ i = J
    by_cases l=i
    --> h✝ : l = i
    · exact a (Equiv.ext fun k => by grind)
    --> h✝ : ¬l = i
    exact b (Equiv.ext fun k => by rw [Perm.mul_apply,swap_apply_def];/-> k : Fin (n + 1)  ⊢ τ k = σ (if k = i then J else if k = J then i else k) -/ grind)
  by_cases s:i.1<21↔(i.succAbove j).1<21
  --> s : ↑i < 21 ↔ ↑(i.succAbove j) < 21
  · rw [sum_eq_add_of_mem σ _ hs ((SGs hs _ _).2 s) (by simp) fun τ h k => by simp [z τ h k.1 k.2],prod_eq_one fun k _ => by simp [o _ _ Iff.rfl],prod_eq_one fun k h => by simp [swap_apply_def,ne_of_mem_erase h,o _ _ Iff.rfl]]
    --> ⊢ … = sn σ * sn σ * ((∫ (p : Space × Space), u p * (φ (σ i) p.1 * φ (σ i) p.1 * (φ (σ (i.succAbove j)) p.2 * φ (σ (i.succAbove j)) p.2)) ∂rm.prod rm) * 1) + sn σ * sn (σ * Equiv.swap i (i.succAbove j)) * ((∫ (p : Space × Space), u p * (φ (σ i) p.1 * φ ((σ * Equiv.swap i (i.succAbove j)) i) p.1 * (φ (σ (i.succAbove j)) p.2 * φ ((σ * Equiv.swap i (i.succAbove j)) (i.succAbove j)) p.2)) ∂rm.prod rm) * 1)
    simp [pd,mSG.1 hs,s,sns σ ij,sn2,mul_sub]
    --> ⊢ ∫ (p : Space × Space), … - u p * (φ (σ i) p.1 * φ (σ (i.succAbove j)) p.1 * (φ (σ (i.succAbove j)) p.2 * φ (σ i) p.2)) ∂rm.prod rm = ∫ (p : Space × Space), u p * (φ (σ i) p.1 * φ (σ i) p.1 * (φ (σ (i.succAbove j)) p.2 * φ (σ (i.succAbove j)) p.2)) ∂rm.prod rm + -∫ (p : Space × Space), u p * (φ (σ i) p.1 * φ (σ (i.succAbove j)) p.1 * (φ (σ (i.succAbove j)) p.2 * φ (σ i) p.2)) ∂rm.prod rm
    exact integral_sub (rci (by fun_prop)) (rci (by fun_prop))
  --> s : ¬(↑i < 21 ↔ ↑(i.succAbove j) < 21)
  rw [sum_eq_single_of_mem σ hs fun τ h k => by simp [z τ h k fun e => s ((SGs hs _ _).1 (e ▸ h))]]
  --> ⊢ … = sn σ * sn σ * ((∫ (p : Space × Space), u p * (φ (σ i) p.1 * φ (σ i) p.1 * (φ (σ (i.succAbove j)) p.2 * φ (σ (i.succAbove j)) p.2)) ∂rm.prod rm) * ∏ k ∈ univ.erase j, ∫ (x : Space), φ (σ (i.succAbove k)) x * φ (σ (i.succAbove k)) x ∂rm)
  simp [pd,mSG.1 hs,s,sn2,o _ _ Iff.rfl]
lemma pdp (p) : 0≤∑ i,∑ j,pd φ i j p := by
  have : 0≤∑ i,∑ j,(pd φ i j p+pd φ j i p) := sum_nonneg fun i _ => sum_nonneg fun j _ => by
    --> i : Fin n;  x✝¹ : i ∈ univ;  j : Fin n;  x✝ : j ∈ univ  ⊢ 0 ≤ pd φ i j p + pd φ j i p
    simp only [pd,Iff.comm (a:=j.1<21)];/-> ⊢ 0 ≤ φ i p.1 * φ i p.1 * (φ j p.2 * φ j p.2) - (if ↑i < 21 ↔ ↑j < 21 then 1 else 0) * (φ i p.1 * φ j p.1 * (φ j p.2 * φ i p.2)) + (φ j p.1 * φ j p.1 * (φ i p.2 * φ i p.2) - (if ↑i < 21 ↔ ↑j < 21 then 1 else 0) * (φ j p.1 * φ i p.1 * (φ i p.2 * φ j p.2))) -/ split_ifs <;> linarith [sq_nonneg (φ i p.1*φ j p.2-φ j p.1*φ i p.2),sq_nonneg (φ i p.1*φ j p.2+φ j p.1*φ i p.2)]
  simp only [sum_add_distrib] at this;rw [sum_comm (f:=fun i j => pd φ j i p)] at this;/-> this : 0 ≤ ∑ x, ∑ x_1, pd φ x x_1 p + ∑ y, ∑ x, pd φ y x p -/ linarith
end
section
open Filter Topology
lemma cutf : ∃ f d:ℕ→ℝ→ℝ,(∀ t,Tendsto (f · t) atTop (𝓝 t)) ∧ ∀ n,Sm (f n) ∧ (∀ᶠ t in 𝓝 0,f n t=0) ∧ ∀ t,HasDerivAt (f n) (d n t) t ∧ |d n t|≤1 ∧ |f n t|≤|t| ∧ f n (-t)= -f n t := by
  let d (n:ℕ) (t:ℝ) := Real.smoothTransition (n*t^2-1)
  have s (n) : Sm (d n) := Real.smoothTransition.contDiff.comp (by fun_prop)
  have b (n t) : ‖d n t‖≤1 := (abs_of_nonneg (Real.smoothTransition.nonneg _)).trans_le (Real.smoothTransition.le_one _)
  have D (n t) := ((s n).continuous.integral_hasStrictDerivAt 0 t).hasDerivAt
  --> D : ∀ (n : ℕ) (t : ℝ), HasDerivAt (fun u => ∫ (x : ℝ) in 0..u, d n x) (d n t) t
  refine ⟨fun n t => ∫ s in 0..t,d n s,d,fun t => ?_,fun n => ⟨?_,?_,fun t => ⟨D n t,b n t,?_,?_⟩⟩⟩
  --> t : ℝ  ⊢ Tendsto (fun x => (fun n t => ∫ (s : ℝ) in 0..t, d n s) x t) atTop (𝓝 t)
  · simpa using intervalIntegral.tendsto_integral_filter_of_dominated_convergence (μ:=volume) (a:=0) (b:=t) (l:=atTop) (F:=d) (f:=fun _ => 1) (fun _ => 1) (.of_forall fun n => (s n).continuous.aestronglyMeasurable) (.of_forall fun n => .of_forall fun t _ => b n t) (by simp) ((volume.ae_ne (0:ℝ)).mono fun x h _ => tendsto_const_nhds.congr' (((tendsto_natCast_atTop_atTop.atTop_mul_const (show 0<x^2 by positivity)).eventually_ge_atTop 2).mono fun n h => (Real.smoothTransition.one_of_one_le (by linarith)).symm))
  --> n : ℕ  ⊢ Sm ((fun n t => ∫ (s : ℝ) in 0..t, d n s) n)
  · exact contDiff_infty_iff_deriv.2 ⟨fun t => (D n t).differentiableAt,by rw [funext fun t => (D n t).deriv];/-> ⊢ ContDiff ℝ (↑⊤) (d n) -/ exact s n⟩
  --> n : ℕ  ⊢ ∀ᶠ (t : ℝ) in 𝓝 0, (fun n t => ∫ (s : ℝ) in 0..t, d n s) n t = 0
  · filter_upwards [(show Continuous fun t:ℝ => n*t^2 by fun_prop).continuousAt.eventually_lt (continuousAt_const (x:=0) (y:=1)) (by simp)] with t h
    --> t : ℝ;  h : ↑n * t ^ 2 < 1  ⊢ ∫ (s : ℝ) in 0..t, d n s = 0
    rw [intervalIntegral.integral_congr (g:=fun _ => 0) fun x hx => Real.smoothTransition.zero_of_nonpos ?_];/-> ⊢ ∫ (x : ℝ) in 0..t, 0 = 0 -/ simp
    --> x : ℝ;  hx : x ∈ Set.uIcc 0 t  ⊢ ↑n * x ^ 2 - 1 ≤ 0
    have : x^2≤ t^2 := by rcases Set.mem_uIcc.1 hx with ⟨a,b⟩|⟨a,b⟩ <;> nlinarith only [a,b]
    nlinarith [n.cast_nonneg (α:=ℝ)]
  --> n : ℕ;  t : ℝ  ⊢ |(fun n t => ∫ (s : ℝ) in 0..t, d n s) n t| ≤ |t|
  · simpa using intervalIntegral.norm_integral_le_of_norm_le_const (a:=0) (b:=t) fun x _ => b n x
  --> n : ℕ;  t : ℝ
  --> ⊢ (fun n t => ∫ (s : ℝ) in 0..t, d n s) n (-t) = -(fun n t => ∫ (s : ℝ) in 0..t, d n s) n t
  have := intervalIntegral.integral_comp_neg (a:=t) (b:=0) (d n)
  --> this : ∫ (x : ℝ) in t..0, d n (-x) = ∫ (x : ℝ) in -0..-t, d n x
  dsimp only;rw [← intervalIntegral.integral_symm];/-> ⊢ ∫ (s : ℝ) in 0..-t, d n s = ∫ (x : ℝ) in t..0, d n x -/ simpa [d] using this.symm
lemma trial (P U:Cf 41→ℝ) (s:Sm P) (cU:Continuous U) (pa:Pauli 21 P) (z:∀ x∈closure (Om 41),x∉Om 41→P x=0) (en:∀ f,Good f→(Sy 21).energy f≤∫ x,(0.50004*∑ i,gi f i x+U x*f x^2)) (N E:ℝ) (N0:0<N) (hN:∫ x,P x^2∂pm 41=N) (hE:(∫ x,(0.50004*∑ i,gi P i x+U x*P x^2)∂pm 41)/N<E) : ∃ f,(Sy 21).IsState f ∧ (Sy 21).energy f<E := by
  obtain ⟨f,d,t,h⟩ := cutf
  --> f d : ℕ → ℝ → ℝ;  t : ∀ (t : ℝ), Tendsto (fun x => f x t) atTop (𝓝 t)
  --> h : ∀ (n : ℕ), Sm (f n) ∧ (∀ᶠ (t : ℝ) in 𝓝 0, f n t = 0) ∧ ∀ (t : ℝ), HasDerivAt (f n) (d n t) t ∧ |d n t| ≤ 1 ∧ |f n t| ≤ |t| ∧ f n (-t) = -f n t
  choose sf f0 h using h
  --> sf : ∀ (n : ℕ), Sm (f n);  f0 : ∀ (n : ℕ), ∀ᶠ (t : ℝ) in 𝓝 0, f n t = 0
  --> h : ∀ (n : ℕ) (t : ℝ), HasDerivAt (f n) (d n t) t ∧ |d n t| ≤ 1 ∧ |f n t| ≤ |t| ∧ f n (-t) = -f n t
  choose D d1 f1 od using h
  --> D : ∀ (n : ℕ) (t : ℝ), HasDerivAt (f n) (d n t) t;  d1 : ∀ (n : ℕ) (t : ℝ), |d n t| ≤ 1
  --> f1 : ∀ (n : ℕ) (t : ℝ), |f n t| ≤ |t|;  od : ∀ (n : ℕ) (t : ℝ), f n (-t) = -f n t
  have cP := s.continuous
  --> cP : Continuous P
  have cf (n) := (sf n).continuous
  --> cf : ∀ (n : ℕ), Continuous (f n)
  have T (u:Cf 41→ℝ) (c:Continuous u) : Tendsto (fun n => ∫ x,u x*f n (P x)^2∂pm 41) atTop (𝓝 (∫ x,u x*P x^2∂pm 41)) := tendsto_integral_of_dominated_convergence (fun x => ‖u x*P x^2‖) (fun n => (pci (by fun_prop)).1) (pci (by fun_prop)) (fun n => .of_forall fun x => by simp only [norm_mul,norm_pow];gcongr 2;exact f1 _ _) (.of_forall fun x => ((t _).pow 2).const_mul _)
  have t1 := T (fun _ => 1) continuous_const
  --> t1 : Tendsto (fun n => ∫ (x : Cf 41), 1 * f n (P x) ^ 2 ∂pm 41) atTop (𝓝 (∫ (x : Cf 41), 1 * P x ^ 2 ∂pm 41))
  simp only [one_mul,hN] at t1
  --> t1 : Tendsto (fun n => ∫ (x : Cf 41), f n (P x) ^ 2 ∂pm 41) atTop (𝓝 N)
  have iK : Integrable (fun x => 0.50004*∑ i,gi P i x) (pm 41) := (integrable_finset_sum _ fun i _ => integrable_finset_sum _ fun k _ => pci (.pow s.cD 2)).const_mul _
  rw [integral_add iK (pci (by fun_prop))] at hE
  --> hE : (∫ (a : Cf 41), 0.50004 * ∑ i, gi P i a ∂pm 41 + ∫ (a : Cf 41), U a * P a ^ 2 ∂pm 41) / N < E
  obtain ⟨n,p,q⟩ := ((t1.eventually_const_lt N0).and ((((T U cU).const_add _).div t1 N0.ne').eventually_lt_const hE)).exists
  --> n : ℕ;  p : 0 < ∫ (x : Cf 41), f n (P x) ^ 2 ∂pm 41
  --> q : ((fun x => ∫ (a : Cf 41), 0.50004 * ∑ i, gi P i a ∂pm 41 + ∫ (x_1 : Cf 41), U x_1 * f x (P x_1) ^ 2 ∂pm 41) / fun n => ∫ (x : Cf 41), f n (P x) ^ 2 ∂pm 41) n < E
  dsimp only [Pi.div_apply] at q
  --> q : (… + ∫ (x : Cf 41), U x * f n (P x) ^ 2 ∂pm 41) / ∫ (x : Cf 41), f n (P x) ^ 2 ∂pm 41 < E
  generalize hM:∫ x,f n (P x)^2∂pm 41=M at p q
  --> M : ℝ;  hM : ∫ (x : Cf 41), f n (P x) ^ 2 ∂pm 41 = M;  p : 0 < M
  --> q : (∫ (a : Cf 41), 0.50004 * ∑ i, gi P i a ∂pm 41 + ∫ (x : Cf 41), U x * f n (P x) ^ 2 ∂pm 41) / M < E
  obtain ⟨c,hc⟩ : ∃ c:ℝ,c^2=M⁻¹ := ⟨_,Real.sq_sqrt (by positivity)⟩
  let g := (Om 41).indicator fun x => c*f n (P x)
  have a (x) (h:x∈Om 41) : g=ᶠ[𝓝 x] fun x => c*f n (P x) := ((oop _).eventually_mem h).mono fun y h => Set.indicator_of_mem h _
  have b (x) (h:x∉Om 41) : g=ᶠ[𝓝 x] fun _ => 0 := by
    by_cases k:x∈closure (Om 41)
    --> k : x ∈ closure (Om 41)
    · exact ((cP.tendsto' x 0 (z x k h)).eventually (f0 n)).mono fun y h => by simp [g,h]
    --> k : x ∉ closure (Om 41)
    exact (isClosed_closure.isOpen_compl.eventually_mem k).mono fun y h => Set.indicator_of_notMem (fun k => h (subset_closure k)) _
  --> b : ∀ x ∉ Om 41, g =ᶠ[𝓝 x] fun x => 0
  have G : Good g := ⟨contDiff_iff_contDiffAt.2 fun x => by
    --> x : Cf 41  ⊢ ContDiffAt ℝ (↑⊤) g x
    by_cases h:x∈Om 41
    --> h : x ∈ Om 41
    · exact (contDiff_const.mul ((sf n).comp s)).contDiffAt.congr_of_eventuallyEq (a x h)
    --> h : x ∉ Om 41
    exact contDiffAt_const.congr_of_eventuallyEq (b x h),fun x i h => (b x fun k => h (k i trivial)).eq_of_nhds⟩
  refine ⟨g,⟨G.1,pics G.2,⟨fun i j h k x => ?_,fun x h i => by_contra fun k => h (G.2 x i k)⟩,?_⟩,(en g G).trans_lt (lt_of_le_of_lt ?_ q)⟩
  --> i j : Fin 41;  h : i ≠ j;  k : ↑i < 21 ↔ ↑j < 21;  x : Fin 41 → Space
  --> ⊢ g (x ∘ ⇑(Equiv.swap i j)) = -g x
  · have : x∘Equiv.swap i j∈Om 41↔x∈Om 41 := by simp only [Om,Set.mem_univ_pi];/-> ⊢ (∀ (i_1 : Fin 41), (x ∘ ⇑(Equiv.swap i j)) i_1 ∈ region) ↔ ∀ (i : Fin 41), x i ∈ region -/ exact (Equiv.swap i j).forall_congr_right (q:=fun k => x k∈region)
    by_cases m:x∈Om 41 <;> simp [g,Set.indicator,this,m,pa i j h k,od]
  --> ⊢ ∫ (x : Fin 41 → Space), g x ^ 2 = 1
  · rw [← setIntegral_eq_integral_of_forall_compl_eq_zero (s:=Om 41) fun x h => by simp [g,h],setIntegral_congr_fun (g:=fun x => c^2*f n (P x)^2) (oop _).measurableSet fun x h => by simp [g,h,mul_pow],← pme,integral_const_mul,hM,hc,inv_mul_cancel₀ p.ne']
  --> ⊢ ∫ (x : Cf 41), 0.50004 * ∑ i, gi g i x + U x * g x ^ 2 ≤ (∫ (a : Cf 41), 0.50004 * ∑ i, gi P i a ∂pm 41 + ∫ (x : Cf 41), U x * f n (P x) ^ 2 ∂pm 41) / M
  have iu : Integrable (fun x => U x*f n (P x)^2) (pm 41) := pci (by fun_prop)
  rw [← setIntegral_eq_integral_of_forall_compl_eq_zero (s:=Om 41) fun x h => by simp [gi,DD,(b x h).fderiv_eq,(b x h).eq_of_nhds],← integral_add iK iu,div_eq_inv_mul,← hc,← integral_const_mul]
  --> ⊢ ∫ (x : Cf 41) in Om 41, … ≤ ∫ (a : Cf 41), c ^ 2 * (0.50004 * ∑ i, gi P i a + U a * f n (P a) ^ 2) ∂pm 41
  have := (iK.add iu).const_mul (c^2)
  --> this : Integrable (fun x => c ^ 2 * ((fun x => 0.50004 * ∑ i, gi P i x) + fun x => U x * f n (P x) ^ 2) x) (pm 41)
  rw [pme] at this ⊢
  --> this : Integrable … (volume.restrict (Om 41))  ⊢ … ≤ ∫ (a : Cf 41) in Om 41, … ∂volume
  refine setIntegral_mono_on (((integrable_finset_sum _ fun i _ => G.gi i).const_mul _).add (G.c cU)).integrableOn this (oop _).measurableSet fun x h => ?_
  --> x : Cf 41;  h : x ∈ Om 41
  --> ⊢ 0.50004 * ∑ i, gi g i x + U x * g x ^ 2 ≤ c ^ 2 * (0.50004 * ∑ i, gi P i x + U x * f n (P x) ^ 2)
  have : ∑ i,gi g i x≤ c^2*∑ i,gi P i x := by
    simp only [gi,mul_sum];refine sum_le_sum fun i _ => sum_le_sum fun k _ => ?_
    --> i : Fin 41;  x✝¹ : i ∈ univ;  k : Fin 3;  x✝ : k ∈ univ
    --> ⊢ DD g x (Pi.single i (ee k)) ^ 2 ≤ c ^ 2 * DD P x (Pi.single i (ee k)) ^ 2
    rw [DD,(a x h).fderiv_eq,← DD,Dcomp s.d ((D n _).const_mul c),mul_pow,mul_pow]
    --> ⊢ c ^ 2 * d n (P x) ^ 2 * DD P x (Pi.single i (ee k)) ^ 2 ≤ c ^ 2 * DD P x (Pi.single i (ee k)) ^ 2
    exact mul_le_mul_of_nonneg_right (mul_le_of_le_one_right (sq_nonneg _) ((sq_le_one_iff_abs_le_one _).2 (d1 _ _))) (sq_nonneg _)
  rw [(a x h).eq_of_nhds];/-> ⊢ 0.50004 * ∑ i, gi g i x + U x * (c * f n (P x)) ^ 2 ≤ c ^ 2 * (0.50004 * ∑ i, gi P i x + U x * f n (P x) ^ 2) -/ linarith
end
@[fun_prop] lemma SKc : Continuous SK := by unfold SK;/-> ⊢ Continuous fun r => ∑ j ∈ range 42, kw j * Real.exp (-ks j * r ^ 2) -/ fun_prop
def Vn (x:Space) := ∑ a∈range 2,ZZ a*SK ‖x-nu a‖
@[fun_prop] lemma Vnc : Continuous Vn := by unfold Vn;/-> ⊢ Continuous fun x => ∑ a ∈ range 2, ZZ a * SK ‖x - nu a‖ -/ fun_prop
def Up (x:Cf 41) := 0.5001*∑ i:Fin 41,∑ j:Fin 40,SK ‖x i-x (i.succAbove j)‖-∑ i,Vn (x i)+408/4.228
lemma aen (L:Cf 41→L[ℝ]Space) (s:Surjective L) (c) : ∀ᵐ x,L x≠c :=
  (ae_comp_linearMap_mem_iff L.toLinearMap volume volume s (measurableSet_singleton c).compl).2 (volume.ae_ne c)
lemma enup (F:Facts) (f) (g:Good f) : (Sy 21).energy f≤∫ x,(0.50004*∑ i,gi f i x+Up x*f x^2) := by
  have H (i j:Fin 41) (h:j∈Iio i) := hardy (μ:=volume) g.1 (pics g.2) (dif i j) 0 (fun k => Pi.single i (ee k)) (by simp [dif,(mem_Iio.1 h).ne])
  --> H : ∀ (i j : Fin 41), j ∈ Iio i → Integrable (fun x => f x ^ 2 / ‖(dif i j) x - 0‖ ^ 2) volume ∧ ∫ (x : Cf 41), f x ^ 2 / ‖(dif i j) x - 0‖ ^ 2 ≤ 4 * ∫ (x : Cf 41), ∑ k, DD f x (Pi.single i (ee k)) ^ 2
  have A := HI.sum univ fun i _ => .sum (Iio i) fun j h => ⟨(H i j h).1,rfl⟩
  --> A : HI volume (fun x => ∑ i, ∑ i_1 < i, f x ^ 2 / ‖(dif i i_1) x - 0‖ ^ 2) (∑ i, ∑ i_1 < i, ∫ (x : Cf 41), f x ^ 2 / ‖(dif i i_1) x - 0‖ ^ 2)
  have K := HI.sum univ fun i _ => ⟨g.gi i,rfl⟩
  --> K : HI volume (fun x => ∑ i, gi f i x) (∑ i, ∫ (x : Cf 41), gi f i x)
  have U : HI _ _ _ := ⟨g.c (u:=Up) (by unfold Up;fun_prop),rfl⟩
  --> U : HI volume (fun x => Up x * f x ^ 2) (∫ (x : Cf 41), Up x * f x ^ 2)
  have B := U.add (A.mul 0.0000002)
  --> B : HI volume (fun x => Up x * f x ^ 2 + 2e-7 * ∑ i, ∑ i_1 < i, f x ^ 2 / ‖(dif i i_1) x - 0‖ ^ 2) ((∫ (x : Cf 41), Up x * f x ^ 2) + 2e-7 * ∑ i, ∑ i_1 < i, ∫ (x : Cf 41), f x ^ 2 / ‖(dif i i_1) x - 0‖ ^ 2)
  have le := integral_mono_ae g.pot B.1 (by
    --> ⊢ (fun x => Pot x * f x ^ 2) ≤ᵐ[volume] fun x => Up x * f x ^ 2 + 2e-7 * ∑ i, ∑ i_1 < i, f x ^ 2 / ‖(dif i i_1) x - 0‖ ^ 2
    have a (i) (j:Iio i) := aen (dif i j) (fun y => ⟨Pi.single i y,by simp [dif,(mem_Iio.1 j.2).ne]⟩) 0
    --> a : ∀ (i : Fin 41) (j : ↥(Iio i)), ∀ᵐ (x : Cf 41), (dif i ↑j) x ≠ 0
    have b (i:Fin 41) (a) := aen (.proj i) (fun y => ⟨fun _ => y,rfl⟩) (nu a)
    --> b : ∀ (i : Fin 41) (a : ℕ), ∀ᵐ (x : Cf 41), (ContinuousLinearMap.proj i) x ≠ nu a
    filter_upwards [ae_all_iff.2 fun i => ae_all_iff.2 (a i),ae_all_iff.2 fun i => ae_all_iff.2 (b i)] with x a b
    --> x : Fin 41 → Space;  a : ∀ (i : Fin 41) (i_1 : ↥(Iio i)), (dif i ↑i_1) x ≠ 0
    --> b : ∀ (i : Fin 41) (i_1 : ℕ), (ContinuousLinearMap.proj i) x ≠ nu i_1
    --> ⊢ Pot x * f x ^ 2 ≤ Up x * f x ^ 2 + 2e-7 * ∑ i, ∑ i_1 < i, f x ^ 2 / ‖(dif i i_1) x - 0‖ ^ 2
    by_cases z:f x=0
    --> z : f x = 0
    · simp [z]
    --> z : ¬f x = 0
    have r (i) : x i∈region := by_contra fun h => z (g.2 x i h)
    have p := sum_le_sum (s:=univ) fun i _ => sum_le_sum fun j h => (SKb F (r:=‖x i-x j‖) (norm_pos_iff.2 (a i ⟨j,h⟩)) (diam (r i) (r j))).2
    --> p : ∑ i, ∑ i_1 < i, 1 / ‖x i - x i_1‖ ≤ ∑ i, ∑ i_1 < i, (1.0002 * SK ‖x i - x i_1‖ + 2e-7 / ‖x i - x i_1‖ ^ 2)
    have q : ∑ i,Vn (x i)≤∑ i,(24/‖x i-nu 0‖+17/‖x i-nu 1‖) := sum_le_sum fun i _ => by
      --> i : Fin 41;  x✝ : i ∈ univ  ⊢ Vn (x i) ≤ 24 / ‖x i - nu 0‖ + 17 / ‖x i - nu 1‖
      have k (a) := (SKb F (r:=‖x i-nu a‖) (norm_pos_iff.2 (sub_ne_zero.2 (b i a))) (diam (r i) (by unfold nu;split_ifs <;> simp [region] <;> norm_num [abs_lt]))).1
      --> k : ∀ (a : ℕ), SK ‖x i - nu a‖ ≤ 1 / ‖x i - nu a‖
      simp [Vn,sum_range_succ,ZZ,div_eq_mul_inv] at k ⊢;/-> k : ∀ (a : ℕ), SK ‖x i - nu a‖ ≤ ‖x i - nu a‖⁻¹  ⊢ 24 * SK ‖x i - nu 0‖ + 17 * SK ‖x i - nu 1‖ ≤ 24 * ‖x i - nu 0‖⁻¹ + 17 * ‖x i - nu 1‖⁻¹ -/ linarith [k 0,k 1]
    have e := pairs (fun i j => SK ‖x i-x j‖) fun i j => by rw [norm_sub_rev]
    --> e : ∑ i, ∑ j, SK ‖x i - x j‖ = 2 * ∑ i, ∑ j < i, SK ‖x i - x j‖ + ∑ i, SK ‖x i - x i‖
    rw [sum_congr rfl fun i _ => Fin.sum_univ_succAbove (fun j => SK ‖x i-x j‖) i,sum_add_distrib] at e
    --> e : ∑ x_1, SK ‖x x_1 - x x_1‖ + ∑ x_1, ∑ i, SK ‖x x_1 - x (x_1.succAbove i)‖ = …
    have : Pot x≤Up x+0.0000002*∑ i,∑ j∈Iio i,(‖x i-x j‖^2)⁻¹ := by
      simp only [sum_add_distrib,div_eq_mul_inv (0.0000002:ℝ),← mul_sum] at p
      --> p : ∑ i, ∑ i_1 < i, 1 / ‖x i - x i_1‖ ≤ 1.0002 * ∑ i, ∑ i_1 < i, SK ‖x i - x i_1‖ + 2e-7 * ∑ i, ∑ i_1 < i, (‖x i - x i_1‖ ^ 2)⁻¹
      rw [Pot,Up,sum_sub_distrib];/-> ⊢ ∑ x_1, ∑ j < x_1, 1 / ‖x x_1 - x j‖ - ∑ x_1, (24 / ‖x x_1 - nu 0‖ + 17 / ‖x x_1 - nu 1‖) + 408 / 4.228 ≤ 0.5001 * ∑ i, ∑ j, SK ‖x i - x (i.succAbove j)‖ - ∑ i, Vn (x i) + 408 / 4.228 + … -/ linarith only [p,q,e]
    simp only [div_eq_mul_inv,← mul_sum,sub_zero,show ∀ i j,dif i j x=x i-x j from fun _ _ => rfl]
    --> ⊢ Pot x * f x ^ 2 ≤ Up x * f x ^ 2 + 2e-7 * (f x ^ 2 * ∑ i, ∑ i_1 < i, (‖x i - x i_1‖ ^ 2)⁻¹)
    linarith only [mul_le_mul_of_nonneg_right this (sq_nonneg (f x))])
  --> le : ∫ (x : Fin 41 → Space), Pot x * f x ^ 2 ≤ ∫ (x : Fin 41 → Space), Up x * f x ^ 2 + 2e-7 * ∑ i, ∑ i_1 < i, f x ^ 2 / ‖(dif i i_1) x - 0‖ ^ 2
  rw [B.2] at le
  --> le : … ≤ (∫ (x : Cf 41), Up x * f x ^ 2) + 2e-7 * ∑ i, ∑ i_1 < i, ∫ (x : Cf 41), f x ^ 2 / ‖(dif i i_1) x - 0‖ ^ 2
  have : ∑ i,∑ j∈Iio i,∫ x,f x^2/‖dif i j x-0‖^2≤160*∑ i,∫ x,gi f i x := by
    rw [mul_sum];refine sum_le_sum fun i _ => (sum_le_sum fun j h => (H i j h).2).trans ?_
    --> i : Fin 41;  x✝ : i ∈ univ
    --> ⊢ ∑ i_1 < i, 4 * ∫ (x : Cf 41), ∑ k, DD f x (Pi.single i (ee k)) ^ 2 ≤ 160 * ∫ (x : Cf 41), gi f i x
    rw [sum_const,Fin.card_Iio,nsmul_eq_mul,← mul_assoc]
    --> ⊢ ↑↑i * 4 * ∫ (x : Cf 41), ∑ k, DD f x (Pi.single i (ee k)) ^ 2 ≤ 160 * ∫ (x : Cf 41), gi f i x
    exact mul_le_mul_of_nonneg_right (by norm_cast;omega) (by positivity)
  rw [((K.mul _).add U).2,ene];simp only [div_eq_inv_mul,← mul_sum]
  --> ⊢ ∫ (x : Cf 41), 2⁻¹ * ∑ i, gi f i x + Pot x * f x ^ 2 ≤ (0.50004 * ∑ i, ∫ (x : Cf 41), gi f i x) + ∫ (x : Cf 41), Up x * f x ^ 2
  rw [((K.mul _).add ⟨g.pot,rfl⟩).2];/-> ⊢ (2⁻¹ * ∑ i, ∫ (x : Cf 41), gi f i x) + ∫ (x : Cf 41), Pot x * f x ^ 2 ≤ … -/ linarith only [le,this,show 0 ≤ ∑ i,∫ x,gi f i x by unfold gi;/-> ⊢ 0 ≤ ∑ i, ∫ (x : Cf 41), ∑ k, DD f x (Pi.single i (ee k)) ^ 2 -/ positivity]

@[fun_prop] lemma gas (a b c) : ContDiff ℝ (⊤:ℕ∞) (ga a b c) := by unfold ga;/-> ⊢ ContDiff ℝ ↑⊤ fun x => Real.exp (-a * x ^ 2 + b * x + c) -/ fun_prop
@[fun_prop] lemma gac (a b c) : Continuous (ga a b c) := (gas a b c).continuous
lemma gad (a b c x) : HasDerivAt (ga a b c) ((b-2*a*x)*ga a b c x) x :=
  ((((hasDerivAt_pow 2 x).const_mul (-a)).fun_add ((hasDerivAt_id' x).const_mul b)).add_const c).exp.congr_deriv (by unfold ga;norm_num;ring)
lemma anD {a} (h:0 < a) (b c x) : HasDerivAt (an a b c) (ga a b c x) x := by
  have e (x) : HasDerivAt Numerics.erf (2/√Real.pi*Real.exp (-x^2)) x := ((show Continuous fun t:ℝ => Real.exp (-t^2) by fun_prop).integral_hasStrictDerivAt 0 x).hasDerivAt.const_mul _
  refine (((e _).comp x (((hasDerivAt_id' x).sub_const (b/(2*a))).const_mul √a)).const_mul _).congr_deriv ?_
  --> ⊢ Real.exp (c + b ^ 2 / (4 * a)) * √Real.pi / (2 * √a) * (2 / √Real.pi * Real.exp (-(√a * (x - b / (2 * a))) ^ 2) * (√a * 1)) = ga a b c x
  rw [ga,show -a*x^2+b*x+c=(c+b^2/(4*a))+ -(√a*(x-b/(2*a)))^2 by rw [mul_pow,Real.sq_sqrt h.le];field_simp;ring,Real.exp_add (c+_)]
  --> ⊢ … = Real.exp (c + b ^ 2 / (4 * a)) * Real.exp (-(√a * (x - b / (2 * a))) ^ 2)
  field_simp
lemma akD {a} (h:0 < a) (b c u v w x) : HasDerivAt (ak a b c u v w) ((u*x^2+v*x+w)*ga a b c x) x :=
  (((anD h b c x).const_mul _).fun_sub ((((((hasDerivAt_id' x).const_mul u).add_const v).add_const _).div_const _).fun_mul (gad a b c x))).congr_deriv (by field_simp;/-> ⊢ ga a b c x * (w * 2 ^ 2 * a ^ 2 + b * (v * 2 * a + u * b) + u * 2 * a - (u * 2 * a + (2 * a * (u * x + v) + u * b) * (b - 2 * a * x))) = 2 ^ 2 * a ^ 2 * ga a b c x * (x * (u * x + v) + w) -/ ring)
abbrev im (d:ℕ) : Measure ℝ := volume.restrict (.Ioo (-LL d) (LL d))
lemma ftc (d) {f g:ℝ→ℝ} (h:∀ x,HasDerivAt f (g x) x) (c:Continuous g) : HI (im d) g (f (LL d)-f (-LL d)) := ⟨c.integrableOn_Icc.mono_set Set.Ioo_subset_Icc_self,by
  --> ⊢ ∫ (x : ℝ), g x ∂im d = f (LL d) - f (-LL d)
  rw [im,← integral_Ioc_eq_integral_Ioo,← intervalIntegral.integral_of_le (by unfold LL;split_ifs <;> norm_num),intervalIntegral.integral_eq_sub_of_hasDerivAt (fun x _ => h x) (c.intervalIntegrable _ _)]⟩
def lc {X:Type} (n) (c:ℕ→ℝ) (f:ℕ→X→ℝ) (x:X) := ∑ p∈range n,c p*f p x
lemma bil {X:Type} [MeasurableSpace X] {μ:Measure X} (n) (a b:ℕ→ℝ) (f:ℕ→X→ℝ) (w:X→ℝ) (M:ℕ→ℕ→ℝ) (h:∀ p < n,∀ q < n,HI μ (fun x => w x*(f p x*f q x)) (M p q)) : HI μ (fun x => w x*(lc n a f x*lc n b f x)) (∑ p∈range n,a p*∑ q∈range n,b q*M p q) :=
  (HI.sum (range n) fun p hp => (HI.sum (range n) fun q hq => (h p (mem_range.1 hp) q (mem_range.1 hq)).mul (b q)).mul (a p)).cg (fun x => by simp only [lc,sum_mul_sum];simp only [mul_sum];congr! 2;ring) rfl
def f1 (d m) := lc (nP d) (UU d m) (pr d)
def dp (d p x) := (pb d p-2*pa d p*x)*pr d p x
def d1 (d m) := lc (nP d) (UU d m) (dp d)
lemma f1d (d m x) : HasDerivAt (f1 d m) (d1 d m x) x := by unfold f1 d1 lc dp pr;/-> ⊢ HasDerivAt (fun x => ∑ p ∈ range (nP d), UU d m p * ga (pa d p) (pb d p) (pc d p) x) (∑ p ∈ range (nP d), UU d m p * ((pb d p - 2 * pa d p * x) * ga (pa d p) (pb d p) (pc d p) x)) x -/ exact HasDerivAt.fun_sum fun _ _ => (gad _ _ _ x).const_mul _
@[fun_prop] lemma f1s (d m) : ContDiff ℝ (⊤:ℕ∞) (f1 d m) := by unfold f1 lc pr;/-> ⊢ ContDiff ℝ ↑⊤ fun x => ∑ p ∈ range (nP d), UU d m p * ga (pa d p) (pb d p) (pc d p) x -/ fun_prop
def bs (p) (x:Space) := ∏ d:Fin 3,f1 d (bi d p) (x d)
def db (e:Fin 3) (p) (x:Space) := ∏ d:Fin 3,if d=e then d1 d (bi d p) (x d) else f1 d (bi d p) (x d)
lemma lcs (c) : Sm (lc 96 c bs) := by unfold Sm lc bs;/-> ⊢ ContDiff ℝ ↑⊤ fun x => ∑ p ∈ range 96, c p * ∏ d, f1 (↑d) (bi (↑d) p) (x.ofLp d) -/ fun_prop
lemma lcd (c x e) : DD (lc 96 c bs) x (ee e)=lc 96 c (db e) x := by
  have h (p) (d:Fin 3) := (f1d d (bi d p) (x d)).comp_hasFDerivAt x (EuclideanSpace.proj (𝕜:=ℝ) d).hasFDerivAt
  --> h : ∀ (p : ℕ) (d : Fin 3), HasFDerivAt (f1 (↑d) (bi (↑d) p) ∘ ⇑(EuclideanSpace.proj d)) (d1 (↑d) (bi (↑d) p) (x.ofLp d) • EuclideanSpace.proj d) x
  have : HasFDerivAt (lc 96 c bs) _ x := HasFDerivAt.fun_sum (u:=range 96) fun p _ => (HasFDerivAt.finset_prod (u:=univ) fun k _ => h p k).const_mul (c p)
  --> this : HasFDerivAt (lc 96 c bs) (∑ i ∈ range 96, c i • ∑ i_1, (∏ j ∈ univ.erase i_1, (f1 (↑j) (bi (↑j) i) ∘ ⇑(EuclideanSpace.proj j)) x) • d1 (↑i_1) (bi (↑i_1) i) (x.ofLp i_1) • EuclideanSpace.proj i_1) x
  rw [DD,this.fderiv,ContinuousLinearMap.sum_apply];refine sum_congr rfl fun p _ => ?_
  --> p : ℕ;  x✝ : p ∈ range 96
  --> ⊢ (c p • ∑ i, (∏ j ∈ univ.erase i, (f1 (↑j) (bi (↑j) p) ∘ ⇑(EuclideanSpace.proj j)) x) • d1 (↑i) (bi (↑i) p) (x.ofLp i) • EuclideanSpace.proj i) (ee e) = c p * db e p x
  rw [ContinuousLinearMap.smul_apply,ContinuousLinearMap.sum_apply,Fintype.sum_eq_single e fun k h => by simp [h],db,prod_ite]
  --> ⊢ c p • ((∏ j ∈ univ.erase e, …) • d1 (↑e) (bi (↑e) p) (x.ofLp e) • EuclideanSpace.proj e) (ee e) = c p * ((∏ x_1 with x_1 = e, d1 (↑x_1) (bi (↑x_1) p) (x.ofLp x_1)) * ∏ x_1 with ¬x_1 = e, f1 (↑x_1) (bi (↑x_1) p) (x.ofLp x_1))
  simp [filter_ne',filter_eq',mul_comm]
lemma box3 {f:Fin 3→ℝ→ℝ} {v:ℕ→ℝ} (h:∀ d:Fin 3,HI (im d) (f d) (v d)) : HI rm (fun x => ∏ d,f d (x d)) (∏ d∈range 3,v d) := by
  have m : MeasurePreserving (MeasurableEquiv.toLp 2 (Fin 3→ℝ)) (.pi fun d => im d) rm := by
    rw [← Measure.restrict_pi_pi,show (Set.univ.pi fun d:Fin 3 => Set.Ioo (-LL d) (LL d))=WithLp.toLp 2⁻¹' region by ext x;/-> x : Fin 3 → ℝ  ⊢ (x ∈ Set.univ.pi fun d => Set.Ioo (-LL ↑d) (LL ↑d)) ↔ x ∈ WithLp.toLp 2 ⁻¹' region -/ simp [region,Fin.forall_fin_succ,LL,abs_lt]]
    --> ⊢ MeasurePreserving … ((Measure.pi fun d => volume).restrict (WithLp.toLp 2 ⁻¹' region)) rm
    exact (PiLp.volume_preserving_toLp (Fin 3)).restrict_preimage rop.measurableSet
  refine ⟨(m.integrable_comp_emb (MeasurableEquiv.measurableEmbedding _)).1 (Integrable.fintype_prod fun d => (h d).1),?_⟩
  --> ⊢ ∫ (x : Space), (fun x => ∏ d, f d (x.ofLp d)) x ∂rm = ∏ d ∈ range 3, v d
  rw [← m.integral_comp',Finset.prod_range];/-> ⊢ (∫ (x : Fin 3 → ℝ), ∏ d, f d (((MeasurableEquiv.toLp 2 (Fin 3 → ℝ)) x).ofLp d) ∂Measure.pi fun d => im ↑d) = ∏ i, v ↑i -/ exact (integral_fintype_prod_eq_prod f).trans (prod_congr rfl fun d _ => (h d).2)
lemma all6 {f:Fin 3→ℝ×ℝ→ℝ} {v:Fin 3→ℝ} (h:∀ d,HI volume (f d) (v d)) : HI volume (fun x:Space×Space => ∏ d,f d (x.1 d,x.2 d)) (∏ d,v d) := by
  let e := MeasurableEquiv.toLp 2 (Fin 3→ℝ)
  have t := PiLp.volume_preserving_toLp (Fin 3)
  --> t : MeasurePreserving (WithLp.toLp 2) volume volume
  have m : MeasurePreserving ((MeasurableEquiv.arrowProdEquivProdArrow ℝ ℝ (Fin 3)).trans (e.prodCongr e)) volume volume := (t.prod t).comp (volume_measurePreserving_arrowProdEquivProdArrow ℝ ℝ (Fin 3))
  refine ⟨(m.integrable_comp_emb (MeasurableEquiv.measurableEmbedding _)).1 (Integrable.fintype_prod fun d => (h d).1),?_⟩
  --> ⊢ ∫ (x : Space × Space), (fun x => ∏ d, f d (x.1.ofLp d, x.2.ofLp d)) x = ∏ d, v d
  rw [← m.integral_comp'];/-> ⊢ ∫ (x : Fin 3 → ℝ × ℝ), ∏ d, f d ((((MeasurableEquiv.arrowProdEquivProdArrow ℝ ℝ (Fin 3)).trans (e.prodCongr e)) x).1.ofLp d, (((MeasurableEquiv.arrowProdEquivProdArrow ℝ ℝ (Fin 3)).trans (e.prodCongr e)) x).2.ofLp d) = ∏ d, v d -/ exact (integral_fintype_prod_eq_prod f).trans (prod_congr rfl fun d _ => (h d).2)
lemma gai {a} (h:0 < a) (b c) : ∫ x,ga a b c x=√(Real.pi/a)*Real.exp (c+b^2/(4*a)) := by
  rw [← integral_gaussian,← integral_mul_const,← integral_add_right_eq_self _ (b/(2*a))];congr 1;ext x
  --> x : ℝ  ⊢ ga a b c (x + b / (2 * a)) = Real.exp (-a * x ^ 2) * Real.exp (c + b ^ 2 / (4 * a))
  rw [ga,← Real.exp_add];congr 1;field_simp;/-> ⊢ ((a * x * 2 + b) * (-(a * x * 2 + b) + b * 2) + a * 2 ^ 2 * c) * 4 = 2 ^ 2 * (-(a ^ 2 * x ^ 2 * 4) + (a * c * 4 + b ^ 2)) -/ ring
lemma g2i {s a u:ℝ} (hs:0 < s) (ha:0 < a) (hu:0 < u) (b c v w) : HI volume (fun p:ℝ×ℝ => ga (u+s) (v+2*s*p.1) (-(a+s)*p.1^2+b*p.1+c+w) p.2) (g2 s a b c u v w) := by
  have us := add_pos hu hs
  --> us : 0 < u + s
  have p : 0 < (a*u+s*(a+u))/(u+s) := by positivity
  have e (x:ℝ) : ∫ y,ga (u+s) (v+2*s*x) (-(a+s)*x^2+b*x+c+w) y=√(Real.pi/(u+s))*ga ((a*u+s*(a+u))/(u+s)) (b+s*v/(u+s)) (c+w+v^2/(4*(u+s))) x := by
    rw [gai us,ga];congr 2;field_simp;/-> ⊢ (x * (-((a + s) * x) + b) + c + w) * 4 * (u + s) + (v + s * x * 2) ^ 2 = x * 4 * (-(x * (a * u + s * (a + u))) + (b * (u + s) + s * v)) + (4 * (u + s) * (c + w) + v ^ 2) -/ ring
  have i {a} (h:0 < a) (b c) : Integrable (ga a b c) := .of_integral_ne_zero (by rw [gai h];/-> ha : 0 < a✝;  p : 0 < (a✝ * u + s * (a✝ + u)) / (u + s);  e : ∀ (x : ℝ), ∫ (y : ℝ), ga (u + s) (v + 2 * s * x) (-(a✝ + s) * x ^ 2 + b✝ * x + c✝ + w) y = √(Real.pi / (u + s)) * ga ((a✝ * u + s * (a✝ + u)) / (u + s)) (b✝ + s * v / (u + s)) (c✝ + w + v ^ 2 / (4 * (u + s))) x;  h : 0 < a  ⊢ √(Real.pi / a) * Real.exp (c + b ^ 2 / (4 * a)) ≠ 0 -/ positivity)
  have n (a b c x) : ‖ga a b c x‖=ga a b c x := Real.abs_exp _
  rw [Measure.volume_eq_prod]
  --> ⊢ HI (volume.prod volume) … (g2 s a b c u v w)
  refine (and_iff_left_of_imp fun h => ?_).2 ((integrable_prod_iff (Continuous.aestronglyMeasurable (by unfold ga;fun_prop))).2 ⟨.of_forall fun x => by dsimp only;exact i us _ _,by simp only [n,e];/-> ⊢ Integrable (fun x => √(Real.pi / (u + s)) * ga ((a * u + s * (a + u)) / (u + s)) (b + s * v / (u + s)) (c + w + v ^ 2 / (4 * (u + s))) x) volume -/ exact (i p _ _).const_mul _⟩)
  --> h : Integrable (fun p => ga (u + s) (v + 2 * s * p.1) (-(a + s) * p.1 ^ 2 + b * p.1 + c + w) p.2) (volume.prod volume)
  --> ⊢ ∫ (x : ℝ × ℝ), … x ∂volume.prod volume = g2 s a b c u v w
  rw [integral_prod _ h];simp only [e];rw [integral_const_mul,gai p,← mul_assoc,g2];congr 1
  --> ⊢ √(Real.pi / (u + s)) * √(Real.pi / ((a * u + s * (a + u)) / (u + s))) = Real.pi / √(a * u + s * (a + u))
  · rw [← Real.sqrt_mul (by positivity),Real.sqrt_eq_iff_eq_sq (by positivity) (by positivity),div_pow,Real.sq_sqrt (by positivity)];/-> ⊢ Real.pi / (u + s) * (Real.pi / ((a * u + s * (a + u)) / (u + s))) = Real.pi ^ 2 / (a * u + s * (a + u)) -/ field_simp
  --> ⊢ Real.exp (c + w + v ^ 2 / (4 * (u + s)) + (b + s * v / (u + s)) ^ 2 / (4 * ((a * u + s * (a + u)) / (u + s)))) = Real.exp (c + w + ((u + s) * b ^ 2 + 2 * s * b * v + (a + s) * v ^ 2) / (4 * (a * u + s * (a + u))))
  congr 1;field_simp;/-> ⊢ ((c + w) * 4 * (u + s) + v ^ 2) * (u * a + s * (a + u)) + ((u + s) * b + v * s) ^ 2 = (u + s) * ((c + w) * 4 * (u * a + s * (a + u)) + (b * ((u + s) * b + v * s * 2) + v ^ 2 * (a + s))) -/ ring
lemma quad {X:Type} [MeasurableSpace X] {μ:Measure (X×X)} (n) (a b c d:ℕ→ℝ) (f:ℕ→X→ℝ) (w:X×X→ℝ) (M:ℕ→ℕ→ℕ→ℕ→ℝ) (h:∀ p < n,∀ q < n,∀ r < n,∀ s < n,HI μ (fun x => w x*(f p x.1*f q x.1)*(f r x.2*f s x.2)) (M p q r s)) : HI μ (fun x => w x*(lc n c f x.2*lc n d f x.2)*(lc n a f x.1*lc n b f x.1)) (∑ p∈range n,a p*∑ q∈range n,b q*∑ r∈range n,c r*∑ s∈range n,d s*M p q r s) :=
  bil n a b (fun p (x:X×X) => f p x.1) _ _ fun p hp q hq => (bil n c d (fun p (x:X×X) => f p x.2) _ _ (h p hp q hq)).cg (fun x => mul_right_comm _ _ _) rfl
def EE (d j a b c e) := ∑ p∈range (nP d),UU d a p*∑ q∈range (nP d),UU d b q*∑ r∈range (nP d),UU d c r*∑ s∈range (nP d),UU d e s*Ep d j p q r s
def E3 (j p q r s) := ∏ d:Fin 3,EE d j (bi d p) (bi d q) (bi d r) (bi d s)
lemma fld (n) (f:ℕ→ℕ→ℝ) : ∑ p∈range n,∑ q∈range n,f p q=∑ p∈range n,∑ q∈range (p+1),(f p q+if q < p then f q p else 0) := by
  induction n with
  --> ⊢ ∑ p ∈ range 0, ∑ q ∈ range 0, f p q = ∑ p ∈ range 0, ∑ q ∈ range (p + 1), (f p q + if q < p then f q p else 0)
  | zero => simp
  | succ n ih =>
    --> ih : ∑ p ∈ range n, ∑ q ∈ range n, f p q = ∑ p ∈ range n, ∑ q ∈ range (p + 1), (f p q + if q < p then f q p else 0)
    --> ⊢ ∑ p ∈ range (n + 1), ∑ q ∈ range (n + 1), f p q = ∑ p ∈ range (n + 1), …
    conv_rhs => rw [sum_range_succ,← ih]
    --> ⊢ … = ∑ p ∈ range n, ∑ q ∈ range n, f p q + ∑ q ∈ range (n + 1), (f n q + if q < n then f q n else 0)
    have : ∑ q∈range n,(if q < n then f q n else 0)=∑ q∈range n,f q n := sum_congr rfl fun _ h => if_pos (mem_range.1 h)
    simp only [sum_range_succ,sum_add_distrib,this,lt_irrefl,if_false];/-> ⊢ ∑ x ∈ range n, ∑ q ∈ range n, f x q + ∑ q ∈ range n, f n q + (∑ x ∈ range n, f x n + f n n) = ∑ x ∈ range n, ∑ q ∈ range n, f x q + (∑ q ∈ range n, f n q + f n n + (∑ x ∈ range n, f x n + 0)) -/ ring
lemma Ep1 (d j p q r s) : Ep d j p q r s=Ep d j q p r s := by unfold Ep;/-> ⊢ g2 (ks j) (pa d p + pa d q) (pb d p + pb d q) (pc d p + pc d q) (pa d r + pa d s) (pb d r + pb d s) (pc d r + pc d s) = g2 (ks j) (pa d q + pa d p) (pb d q + pb d p) (pc d q + pc d p) (pa d r + pa d s) (pb d r + pb d s) (pc d r + pc d s) -/ congr 1 <;> exact add_comm _ _
lemma Ep2 (d j p q r s) : Ep d j p q r s=Ep d j p q s r := by unfold Ep;/-> ⊢ g2 (ks j) (pa d p + pa d q) (pb d p + pb d q) (pc d p + pc d q) (pa d r + pa d s) (pb d r + pb d s) (pc d r + pc d s) = g2 (ks j) (pa d p + pa d q) (pb d p + pb d q) (pc d p + pc d q) (pa d s + pa d r) (pb d s + pb d r) (pc d s + pc d r) -/ congr 1 <;> exact add_comm _ _
lemma swp (n) (a b:ℕ→ℝ) (M:ℕ→ℕ→ℝ) (h:∀ p q,M p q=M q p) : ∑ p∈range n,a p*∑ q∈range n,b q*M p q=∑ p∈range n,b p*∑ q∈range n,a q*M p q := by
  simp only [mul_sum];rw [sum_comm];/-> ⊢ ∑ y ∈ range n, ∑ x ∈ range n, a x * (b y * M x y) = ∑ x ∈ range n, ∑ i ∈ range n, b x * (a i * M x i) -/ exact sum_congr rfl fun _ _ => sum_congr rfl fun _ _ => by rw [h,mul_left_comm]
lemma E31 (j p q r s) : E3 j p q r s=E3 j q p r s := prod_congr rfl fun d _ => swp _ _ _ _ fun p q => by simp only [Ep1 d j p q]
lemma E32 (j p q r s) : E3 j p q r s=E3 j p q s r := prod_congr rfl fun d _ => sum_congr rfl fun _ _ => congrArg _ (sum_congr rfl fun _ _ => congrArg _ (swp _ _ _ _ (Ep2 _ _ _ _)))
lemma fld2 (j) : ∑ p∈range 96,∑ q∈range 96,∑ r∈range 96,∑ s∈range 96,GM p q r s*E3 j p q r s=∑ p∈range 96,∑ q∈range (p+1),∑ r∈range 96,∑ s∈range (r+1),GM2 p q r s*E3 j p q r s := by
  have this (p q:ℕ) : ∑ r∈range 96,∑ s∈range 96,GM p q r s*E3 j p q r s=∑ r∈range 96,∑ s∈range (r+1),GM1 p q r s*E3 j p q r s := by
    rw [fld];/-> ⊢ ∑ p_1 ∈ range 96, ∑ q_1 ∈ range (p_1 + 1), (GM p q p_1 q_1 * E3 j p q p_1 q_1 + if q_1 < p_1 then GM p q q_1 p_1 * E3 j p q q_1 p_1 else 0) = … -/ exact sum_congr rfl fun r _ => sum_congr rfl fun s _ => by simp [GM1,E32 j p q s r,add_mul]
  simp only [this];rw [fld];refine sum_congr rfl fun p _ => sum_congr rfl fun q _ => ?_
  --> p : ℕ;  x✝¹ : p ∈ range 96;  q : ℕ;  x✝ : q ∈ range (p + 1)
  --> ⊢ (∑ r ∈ range 96, ∑ s ∈ range (r + 1), GM1 p q r s * E3 j p q r s + if q < p then ∑ r ∈ range 96, ∑ s ∈ range (r + 1), GM1 q p r s * E3 j q p r s else 0) = …
  by_cases h:q < p <;> simp [GM2,h,E31 j q p,add_mul,sum_add_distrib]
lemma repe (j) : Numerics.Rep j=∑ p∈range 96,∑ q∈range 96,∑ r∈range 96,∑ s∈range 96,GM p q r s*E3 j p q r s := by
  have (d m p) (x:ℝ) : (if 1 < p ∧ U0 d m p=0 then 0 else UU d m p*x)=UU d m p*x := by
    split_ifs with h
    --> h : 1 < p ∧ U0 d m p = 0  ⊢ 0 = UU d m p * x
    · simp [UU,h.2,h.1.ne',show p≠0 by omega]
    --> h : ¬(1 < p ∧ U0 d m p = 0)  ⊢ UU d m p * x = UU d m p * x
    rfl
  have t (d p q c e:ℕ) : (if q ≤ p then (if q ≤ p then ∑ r∈range (nP d),UU d c r*(if q ≤ p then ∑ s∈range (nP d),UU d e s*(if q ≤ p then Ep d j p q r s else 0) else 0) else 0) else (if p ≤ q then ∑ r∈range (nP d),UU d c r*(if p ≤ q then ∑ s∈range (nP d),UU d e s*(if p ≤ q then Ep d j q p r s else 0) else 0) else 0))=∑ r∈range (nP d),UU d c r*∑ s∈range (nP d),UU d e s*Ep d j p q r s := by
    by_cases h:q ≤ p
    --> h : q ≤ p
    · simp only [h,if_true]
    --> h : ¬q ≤ p
    simp only [h,show p ≤ q by omega,if_true,if_false,Ep1 d j q p]
  rw [fld2]
  --> ⊢ Numerics.Rep j = ∑ p ∈ range 96, ∑ q ∈ range (p + 1), ∑ r ∈ range 96, ∑ s ∈ range (r + 1), GM2 p q r s * E3 j p q r s
  simp only [Numerics.Rep,this,t,E3,Fin.prod_univ_three,EE,Fin.val_zero,Fin.val_one,Fin.val_two]
def ip (M:ℕ→ℕ→ℝ) (a b:ℕ→ℝ) := ∑ p∈range 96,a p*∑ q∈range 96,b q*M p q
def orb (i:Fin 41) := lc 96 (CC (i.1%21)) bs
lemma gex (s:ℝ) (x y:Space) : Real.exp (-s*‖x-y‖^2)=∏ d,Real.exp (-s*(x d-y d)^2) := by
  simp only [n2,mul_add,Real.exp_add,Fin.prod_univ_three];rfl
lemma gme (p q r s) : GM p q r s=∑ i:Fin 41,∑ j:Fin 41,(CC (i.1%21) p*CC (i.1%21) q*(CC (j.1%21) r*CC (j.1%21) s)-(if (i.1<21↔j.1<21) then 1 else 0)*(CC (i.1%21) p*CC (i.1%21) r*(CC (j.1%21) q*CC (j.1%21) s))) := by
  have h (f:Prop→ℕ→ℝ) : ∑ i:Fin 41,f (i.1<21) (i.1%21)=∑ i∈range 21,f True i+∑ i∈range 20,f False i := by
    rw [← Finset.sum_range (fun i => f (i<21) (i%21)),sum_range_add _ 21 20];refine congrArg₂ _ ?_ ?_ <;> refine sum_congr rfl fun i h => ?_ <;> have k : i<21 := by {simp at h;omega} <;> skip
    --> i : ℕ;  h : i ∈ range 21;  k : i < 21  ⊢ f (i < 21) (i % 21) = f True i
    all_goals simp [k,Nat.mod_eq_of_lt k]
  classical
  let f (A:Prop) (i:ℕ) (B:Prop) (j:ℕ) := CC i p*CC i q*(CC j r*CC j s)-(if (A↔B) then 1 else 0)*(CC i p*CC i r*(CC j q*CC j s))
  trans ∑ i:Fin 41,∑ j:Fin 41,f (i.1<21) (i.1%21) (j.1<21) (j.1%21)
  --> ⊢ GM p q r s = ∑ i, ∑ j, f (↑i < 21) (↑i % 21) (↑j < 21) (↑j % 21)
  · rw [h fun A i => ∑ j:Fin 41,f A i (j.1<21) (j.1%21)];simp only [h]
    --> ⊢ GM p q r s = ∑ x ∈ range 21, (∑ i ∈ range 21, f True x True i + ∑ i ∈ range 20, f True x False i) + ∑ x ∈ range 20, (∑ i ∈ range 21, f False x True i + ∑ i ∈ range 20, f False x False i)
    simp [f,← mul_sum,← sum_mul,sum_add_distrib,GM,DM];ring
  --> ⊢ ∑ i, ∑ j, f (↑i < 21) (↑i % 21) (↑j < 21) (↑j % 21) = …
  simp only [f];/-> ⊢ ∑ x, ∑ x_1, (CC (↑x % 21) p * CC (↑x % 21) q * (CC (↑x_1 % 21) r * CC (↑x_1 % 21) s) - (if ↑x < 21 ↔ ↑x_1 < 21 then 1 else 0) * (CC (↑x % 21) p * CC (↑x % 21) r * (CC (↑x_1 % 21) q * CC (↑x_1 % 21) s))) = … -/ congr!
section
variable (F:Facts)
include F
lemma fd (d:Fin 3) : 0 < dt d ∧ (∀ p < nP d,0 < pa d p) := let h := F.2.2.2.2.2.2.2.2.1 d d.2;⟨h.1,h.2.1⟩
lemma f1z (d:Fin 3) (m x) (h:|x|=LL d) : f1 d m x=0 := by
  have n : 0 < nP d ∧ 1 < nP d := by unfold nP;/-> ⊢ (0 < if ↑d = 2 then 55 else 31) ∧ 1 < if ↑d = 2 then 55 else 31 -/ split_ifs <;> omega
  have := (fd F d).1
  --> this : 0 < dt ↑d
  simp only [f1,lc,UU,add_mul,sum_add_distrib,ite_mul,zero_mul,sum_ite_eq',mem_range,n,if_true]
  --> ⊢ ∑ x_1 ∈ range (nP ↑d), U0 (↑d) m x_1 * pr (↑d) x_1 x + (raw (↑d) m (-LL ↑d) * pr (↑d) 1 (LL ↑d) - raw (↑d) m (LL ↑d) * pr (↑d) 1 (-LL ↑d)) / dt ↑d * pr (↑d) 0 x + (raw (↑d) m (LL ↑d) * pr (↑d) 0 (-LL ↑d) - raw (↑d) m (-LL ↑d) * pr (↑d) 0 (LL ↑d)) / dt ↑d * pr (↑d) 1 x = 0
  rw [← raw];field_simp;unfold dt
  --> ⊢ raw (↑d) m x * (pr (↑d) 0 (LL ↑d) * pr (↑d) 1 (-LL ↑d) - pr (↑d) 1 (LL ↑d) * pr (↑d) 0 (-LL ↑d)) + … * pr (↑d) 0 x + … * pr (↑d) 1 x = (pr (↑d) 0 (LL ↑d) * pr (↑d) 1 (-LL ↑d) - pr (↑d) 1 (LL ↑d) * pr (↑d) 0 (-LL ↑d)) * 0
  rcases eq_or_eq_neg_of_abs_eq h with h|h <;> rw [h] <;> ring
lemma v1 (d:Fin 3) (m n) (s z:ℝ) (h:0≤ s) : HI (im d) (fun x => Real.exp (-s*(x-z)^2)*(f1 d m x*f1 d n x)) (∑ p∈range (nP d),UU d m p*∑ q∈range (nP d),UU d n q*(aV d p q s z (LL d)-aV d p q s z (-LL d))) :=
  bil _ _ _ _ _ _ fun p hp q hq => (ftc d (f:=aV d p q s z) (anD (by linarith [(fd F d).2 p hp,(fd F d).2 q hq]) _ _) (gac _ _ _)).cg (fun x => by simp only [pr,ga,← Real.exp_add];congr 1;ring) rfl
lemma s1 (d:Fin 3) (m n) : HI (im d) (fun x => f1 d m x*f1 d n x) (Sf d m n) := (v1 F d m n 0 0 le_rfl).cg (by simp) rfl
lemma k1 (d:Fin 3) (m n) : HI (im d) (fun x => 1*(d1 d m x*d1 d n x)) (Kf d m n) :=
  bil _ _ _ _ _ _ fun p hp q hq => (ftc d (f:=aK d p q) (akD (add_pos ((fd F d).2 p hp) ((fd F d).2 q hq)) _ _ _ _ _) (by fun_prop)).cg (fun x => by simp only [dp,pr,ga,neg_add,add_mul,Real.exp_add];ring) rfl
lemma s3 (a b) : ∫ x,lc 96 a bs x*lc 96 b bs x∂rm=ip SS a b := by
  simpa only [one_mul,ip] using (bil 96 a b bs (fun _ => 1) SS fun p _ q _ => (box3 (v:=fun d => Sf d (bi d p) (bi d q)) fun d => s1 F d _ _).cg (by simp [bs,prod_mul_distrib]) rfl).2
lemma k3 (e a b) : ∫ x,1*(lc 96 a (db e) x*lc 96 b (db e) x)∂rm=ip (KK e) a b := by
  refine (bil 96 a b (db e) (fun _ => 1) (KK e) fun p _ q _ => ?_).2
  --> p : ℕ;  x✝¹ : p < 96;  q : ℕ;  x✝ : q < 96
  --> ⊢ HI rm (fun x => 1 * (db e p x * db e q x)) (KK (↑e) p q)
  simp only [one_mul,db,← prod_mul_distrib];refine box3 (f:=fun d x => (if d=e then d1 d (bi d p) x else f1 d (bi d p) x)*(if d=e then d1 d (bi d q) x else f1 d (bi d q) x)) fun d => ?_
  --> d : Fin 3
  --> ⊢ HI (im ↑d) (fun x => (if d = e then d1 (↑d) (bi (↑d) p) x else f1 (↑d) (bi (↑d) p) x) * if d = e then d1 (↑d) (bi (↑d) q) x else f1 (↑d) (bi (↑d) q) x) (if ↑d = ↑e then Kf (↑d) (bi (↑d) p) (bi (↑d) q) else Sf (↑d) (bi (↑d) p) (bi (↑d) q))
  by_cases h:d=e
  --> h : d = e
  · simpa [h] using k1 F e _ _
  --> h : ¬d = e
  simpa [h,Fin.val_inj] using s1 F d _ _
lemma v3 (a b) : ∫ x,Vn x*(lc 96 a bs x*lc 96 b bs x)∂rm=ip VV a b := by
  refine (bil 96 a b bs Vn VV fun p _ q _ => ?_).2
  --> p : ℕ;  x✝¹ : p < 96;  q : ℕ;  x✝ : q < 96  ⊢ HI rm (fun x => Vn x * (bs p x * bs q x)) (VV p q)
  refine (HI.sum (range 2) fun a _ => .sum (range 42) fun j h => (box3 (v:=fun d => Vf a j d (bi d p) (bi d q)) fun d => v1 F d (bi d p) (bi d q) (ks j) (cen a d) (F.1 j (mem_range.1 h)).1.le).mul (ZZ a*kw j)).cg (fun x => ?_) rfl
  --> x : Space
  --> ⊢ Vn x * (bs p x * bs q x) = ∑ i ∈ range 2, ∑ i_1 ∈ range 42, ZZ i * kw i_1 * ∏ d, Real.exp (-ks i_1 * (x.ofLp d - cen i ↑d) ^ 2) * (f1 (↑d) (bi (↑d) p) (x.ofLp d) * f1 (↑d) (bi (↑d) q) (x.ofLp d))
  have (a) (d:Fin 3) : nu a d=cen a d := by unfold nu cen;/-> ⊢ (if a = 0 then !₂[0, 0, -1.753] else !₂[0, 0, 2.475]).ofLp d = if ↑d = 2 then if a = 0 then -1.753 else 2.475 else 0 -/ by_cases h:a=0 <;> fin_cases d <;> simp [h]
  simp only [Vn,SK,mul_sum,sum_mul,gex,this,bs,prod_mul_distrib,mul_assoc]
lemma orbo : ON orb := by
  have sy (a b) : ip SS a b=ip SS b a := by simp only [← s3 F,mul_comm]
  have g := F.2.2.2.2.2.2.2.2.2.1
  --> g : ∀ a < 21, 0 < GN a
  have o (a) : a<21→∀ b < a,ip SS (GS a) (GS b)=0 := by
    induction a using Nat.strong_induction_on with | _ a ih =>
    --> ih : ∀ m < a, m < 21 → ∀ b < m, ip SS (GS m) (GS b) = 0
    intro ha b hb
    --> ha : a < 21;  b : ℕ;  hb : b < a
    have e : GS a=fun r => X0 a r-∑ k∈range a,ip SS (X0 a) (GS k)/GN k*GS k r := by
      ext r;rw [GS];congr 1;/-> r : ℕ  ⊢ (∑ b ∈ range a, if b < a then ((∑ p ∈ range 96, X0 a p * ∑ q ∈ range 96, GS b q * SS p q) / ∑ p ∈ range 96, GS b p * ∑ q ∈ range 96, GS b q * SS p q) * GS b r else 0) = … -/ exact sum_congr rfl fun k h => if_pos (mem_range.1 h)
    have l (c u v:ℕ→ℝ) : ip SS (fun r => u r-∑ k∈range a,c k*GS k r) v=ip SS u v-∑ k∈range a,c k*ip SS (GS k) v := by
      simp only [ip,sub_mul,sum_sub_distrib,sum_mul,mul_assoc];rw [sum_comm];/-> ⊢ ∑ x ∈ range 96, u x * ∑ q ∈ range 96, v q * SS x q - ∑ y ∈ range a, ∑ x ∈ range 96, c y * (GS y x * ∑ q ∈ range 96, v q * SS x q) = ∑ p ∈ range 96, u p * ∑ q ∈ range 96, v q * SS p q - ∑ k ∈ range a, c k * ∑ p ∈ range 96, GS k p * ∑ q ∈ range 96, v q * SS p q -/ simp only [← mul_sum]
    rw [e,l,sum_eq_single_of_mem b (mem_range.2 hb)]
    --> ⊢ ip SS (X0 a) (GS b) - ip SS (X0 a) (GS b) / GN b * ip SS (GS b) (GS b) = 0
    · exact sub_eq_zero.2 (div_mul_cancel₀ _ (g b (by omega)).ne').symm
    --> ⊢ ∀ b_1 ∈ range a, b_1 ≠ b → ip SS (X0 a) (GS b_1) / GN b_1 * ip SS (GS b_1) (GS b) = 0
    intro k h n;rw [mem_range] at h
    --> k : ℕ;  h : k < a;  n : k ≠ b  ⊢ ip SS (X0 a) (GS k) / GN k * ip SS (GS k) (GS b) = 0
    rcases n.lt_or_gt with n|n
    --> n : k < b
    · rw [sy (GS k),ih b hb (by omega) k n,mul_zero]
    --> n : b < k
    rw [ih k h (by omega) b n,mul_zero]
  have e (a b) : ip SS (CC a) (CC b)=ip SS (GS a) (GS b)/(√(GN a)*√(GN b)) := by
    simp only [ip,CC,mul_sum,sum_div];/-> ⊢ ∑ p ∈ range 96, ∑ i ∈ range 96, GS a p / √(GN a) * (GS b i / √(GN b) * SS p i) = ∑ x ∈ range 96, ∑ i ∈ range 96, GS a x * (GS b i * SS x i) / (√(GN a) * √(GN b)) -/ exact sum_congr rfl fun _ _ => sum_congr rfl fun _ _ => by ring
  intro i j s;rw [orb,orb,s3 F,e];split_ifs with h
  --> i j : Fin 41;  s : ↑i < 21 ↔ ↑j < 21;  h : i = j
  --> ⊢ ip SS (GS (↑i % 21)) (GS (↑j % 21)) / (√(GN (↑i % 21)) * √(GN (↑j % 21))) = 1
  · have := g (j.1%21) (by omega)
    --> this : 0 < GN (↑j % 21)
    rw [h,Real.mul_self_sqrt this.le];/-> ⊢ ip SS (GS (↑j % 21)) (GS (↑j % 21)) / GN (↑j % 21) = 1 -/ exact div_self this.ne'
  --> i j : Fin 41;  s : ↑i < 21 ↔ ↑j < 21;  h : ¬i = j
  --> ⊢ ip SS (GS (↑i % 21)) (GS (↑j % 21)) / (√(GN (↑i % 21)) * √(GN (↑j % 21))) = 0
  rcases (show i.1%21 < j.1%21 ∨ j.1%21 < i.1%21 by omega) with h|h
  --> h : ↑i % 21 < ↑j % 21
  · rw [sy,o _ (by omega) _ h,zero_div]
  --> h : ↑j % 21 < ↑i % 21
  rw [o _ (by omega) _ h,zero_div]
lemma rep1 (j) (hj:j<42) : HI volume (fun x:Space×Space => Real.exp (-ks j*‖x.1-x.2‖^2)*∑ i,∑ k,pd orb i k x) (Numerics.Rep j) := by
  have A (d:Fin 3) (a b c e) := quad (μ:=volume) (nP d) (UU d a) (UU d b) (UU d c) (UU d e) (pr d) (fun x => Real.exp (-ks j*(x.1-x.2)^2)) (Ep d j) fun p hp q hq r hr s hs => by
    --> d : Fin 3;  a b c e p : ℕ;  hp : p < nP ↑d;  q : ℕ;  hq : q < nP ↑d;  r : ℕ;  hr : r < nP ↑d;  s : ℕ
    --> hs : s < nP ↑d
    --> ⊢ HI volume (fun x => Real.exp (-ks j * (x.1 - x.2) ^ 2) * (pr (↑d) p x.1 * pr (↑d) q x.1) * (pr (↑d) r x.2 * pr (↑d) s x.2)) (Ep (↑d) j p q r s)
    have h := (fd F d).2
    --> h : ∀ p < nP ↑d, 0 < pa (↑d) p
    refine (g2i (F.1 j hj).1 (add_pos (h p hp) (h q hq)) (add_pos (h r hr) (h s hs)) (pb d p+pb d q) (pc d p+pc d q) (pb d r+pb d s) (pc d r+pc d s)).cg (fun x => ?_) rfl
    --> x : ℝ × ℝ
    --> ⊢ … = ga (pa (↑d) r + pa (↑d) s + ks j) (pb (↑d) r + pb (↑d) s + 2 * ks j * x.1) (-(pa (↑d) p + pa (↑d) q + ks j) * x.1 ^ 2 + (pb (↑d) p + pb (↑d) q) * x.1 + (pc (↑d) p + pc (↑d) q) + (pc (↑d) r + pc (↑d) s)) x.2
    simp only [pr,ga,← Real.exp_add];congr 1;/-> ⊢ -ks j * (x.1 - x.2) ^ 2 + (-pa (↑d) p * x.1 ^ 2 + pb (↑d) p * x.1 + pc (↑d) p + (-pa (↑d) q * x.1 ^ 2 + pb (↑d) q * x.1 + pc (↑d) q)) + (-pa (↑d) r * x.2 ^ 2 + pb (↑d) r * x.2 + pc (↑d) r + (-pa (↑d) s * x.2 ^ 2 + pb (↑d) s * x.2 + pc (↑d) s)) = -(pa (↑d) r + pa (↑d) s + ks j) * x.2 ^ 2 + … * x.2 + … -/ ring
  --> A : ∀ (d : Fin 3) (a b c e : ℕ), HI volume (fun x => Real.exp (-ks j * (x.1 - x.2) ^ 2) * (lc (nP ↑d) (UU (↑d) c) (pr ↑d) x.2 * lc (nP ↑d) (UU (↑d) e) (pr ↑d) x.2) * (lc (nP ↑d) (UU (↑d) a) (pr ↑d) x.1 * lc (nP ↑d) (UU (↑d) b) (pr ↑d) x.1)) (∑ p ∈ range (nP ↑d), UU (↑d) a p * ∑ q ∈ range (nP ↑d), UU (↑d) b q * ∑ r ∈ range (nP ↑d), UU (↑d) c r * ∑ s ∈ range (nP ↑d), UU (↑d) e s * Ep (↑d) j p q r s)
  have B (a b c e:Fin 41) := quad (μ:=volume) 96 (CC (a.1%21)) (CC (b.1%21)) (CC (c.1%21)) (CC (e.1%21)) bs (fun x => Real.exp (-ks j*‖x.1-x.2‖^2)) (E3 j) fun p _ q _ r _ s _ => (all6 fun d => A d (bi d p) (bi d q) (bi d r) (bi d s)).cg (fun x => by simp only [gex,bs,f1,prod_mul_distrib];ring) rfl
  --> B : ∀ (a b c e : Fin 41), HI volume (fun x => Real.exp (-ks j * ‖x.1 - x.2‖ ^ 2) * (lc 96 (CC (↑c % 21)) bs x.2 * lc 96 (CC (↑e % 21)) bs x.2) * (lc 96 (CC (↑a % 21)) bs x.1 * lc 96 (CC (↑b % 21)) bs x.1)) (∑ p ∈ range 96, CC (↑a % 21) p * ∑ q ∈ range 96, CC (↑b % 21) q * ∑ r ∈ range 96, CC (↑c % 21) r * ∑ s ∈ range 96, CC (↑e % 21) s * E3 j p q r s)
  refine (HI.sum univ fun i _ => .sum univ fun k _ => (B i i k k).add ((B i k i k).mul (-if (i.1<21↔k.1<21) then 1 else 0))).cg (fun x => ?_) ?_
  --> x : Space × Space
  --> ⊢ … = ∑ i, ∑ i_1, (Real.exp (-ks j * ‖x.1 - x.2‖ ^ 2) * (lc 96 (CC (↑i_1 % 21)) bs x.2 * lc 96 (CC (↑i_1 % 21)) bs x.2) * (lc 96 (CC (↑i % 21)) bs x.1 * lc 96 (CC (↑i % 21)) bs x.1) + (-if ↑i < 21 ↔ ↑i_1 < 21 then 1 else 0) * (Real.exp (-ks j * ‖x.1 - x.2‖ ^ 2) * (lc 96 (CC (↑i % 21)) bs x.2 * lc 96 (CC (↑i_1 % 21)) bs x.2) * (lc 96 (CC (↑i % 21)) bs x.1 * lc 96 (CC (↑i_1 % 21)) bs x.1)))
  · simp only [mul_sum,pd,orb];/-> ⊢ ∑ x_1, ∑ i, Real.exp (-ks j * ‖x.1 - x.2‖ ^ 2) * (lc 96 (CC (↑x_1 % 21)) bs x.1 * lc 96 (CC (↑x_1 % 21)) bs x.1 * (lc 96 (CC (↑i % 21)) bs x.2 * lc 96 (CC (↑i % 21)) bs x.2) - (if ↑x_1 < 21 ↔ ↑i < 21 then 1 else 0) * (lc 96 (CC (↑x_1 % 21)) bs x.1 * lc 96 (CC (↑i % 21)) bs x.1 * (lc 96 (CC (↑i % 21)) bs x.2 * lc 96 (CC (↑x_1 % 21)) bs x.2))) = … -/ exact sum_congr rfl fun _ _ => sum_congr rfl fun _ _ => by ring
  --> ⊢ Numerics.Rep j = ∑ i, ∑ i_1, (∑ p ∈ range 96, CC (↑i % 21) p * ∑ q ∈ range 96, CC (↑i % 21) q * ∑ r ∈ range 96, CC (↑i_1 % 21) r * ∑ s ∈ range 96, CC (↑i_1 % 21) s * E3 j p q r s + (-if ↑i < 21 ↔ ↑i_1 < 21 then 1 else 0) * ∑ p ∈ range 96, CC (↑i % 21) p * ∑ q ∈ range 96, CC (↑i_1 % 21) q * ∑ r ∈ range 96, CC (↑i % 21) r * ∑ s ∈ range 96, CC (↑i_1 % 21) s * E3 j p q r s)
  simp only [repe,gme,mul_sum,sum_mul,← sum_add_distrib]
  simp only [sum_comm (s:=(univ:Finset (Fin 41))) (t:=range 96)]
  iterate 6 refine sum_congr rfl fun _ _ => ?_
  --> x✝¹⁰ : x✝¹¹ ∈ range 96;  x✝⁸ : x✝⁹ ∈ range 96;  x✝⁶ : x✝⁷ ∈ range 96;  x✝⁴ : x✝⁵ ∈ range 96
  --> x✝³ : Fin 41;  x✝² : x✝³ ∈ univ;  x✝¹ : Fin 41;  x✝ : x✝¹ ∈ univ  ⊢ (long)
  ring
lemma rep2 : ∫ x,SK ‖x.1-x.2‖*∑ i,∑ k,pd orb i k x∂rm.prod rm≤∑ j∈range 42,kw j*Numerics.Rep j := by
  have := HI.sum (range 42) fun j h => (rep1 F j (mem_range.1 h)).mul (kw j)
  --> this : HI volume (fun x => ∑ i ∈ range 42, kw i * (Real.exp (-ks i * ‖x.1 - x.2‖ ^ 2) * ∑ i, ∑ k, pd orb i k x)) (∑ i ∈ range 42, kw i * Numerics.Rep i)
  simp only [← mul_assoc,← sum_mul] at this
  --> this : HI volume (fun x => (∑ i ∈ range 42, kw i * Real.exp (-ks i * ‖x.1 - x.2‖ ^ 2)) * ∑ i, ∑ k, pd orb i k x) …
  rw [← this.2,rm,Measure.prod_restrict]
  --> ⊢ ∫ (x : Space × Space) in region ×ˢ region, … ∂volume.prod volume ≤ ∫ (x : Space × Space), (fun x => (∑ i ∈ range 42, kw i * Real.exp (-ks i * ‖x.1 - x.2‖ ^ 2)) * ∑ i, ∑ k, pd orb i k x) x
  exact setIntegral_le_integral this.1 (.of_forall fun x => mul_nonneg (sum_nonneg fun j h => mul_nonneg (F.1 j (mem_range.1 h)).2.le (Real.exp_nonneg _)) (pdp _ _))
lemma upper (E:ℝ) (h:0.50004*(∑ e∈range 3,∑ i∈range 41,ip (KK e) (CC (i%21)) (CC (i%21)))-∑ i∈range 41,ip VV (CC (i%21)) (CC (i%21))+0.5001*∑ j∈range 42,kw j*Numerics.Rep j+408/4.228 < E) : ∃ f,(Sy 21).IsState f ∧ (Sy 21).energy f < E := by
  have s (i) : Sm (orb i) := lcs _
  have c (i) := (s i).continuous
  --> c : ∀ (i : Fin 41), Continuous (orb i)
  have o := orbo F
  --> o : ON orb
  have e (i x) : S1 orb orb i x=Sl orb x := sum_congr rfl fun σ _ => by rw [← mul_prod_erase univ _ (mem_univ i)]
  have N := (sla1 orb c o orb c (fun _ => 1) continuous_const).2
  --> N : ∫ (x : Cf 41), (fun x => ∑ i, 1 * S1 orb orb i x ^ 2) x ∂pm 41 = ↑(#(SG 41)) * ∑ i, ∫ (x : Space), 1 * (orb i x * orb i x) ∂rm
  have V := sla1 orb c o orb c Vn Vnc
  --> V : HI (pm 41) (fun x => ∑ i, Vn (x i) * S1 orb orb i x ^ 2) (↑(#(SG 41)) * ∑ i, ∫ (x : Space), Vn x * (orb i x * orb i x) ∂rm)
  have K := HI.sum univ fun e _ => sla1 orb c o (fun a y => DD (orb a) y (ee e)) (fun a => (s a).cD) (fun _ => 1) continuous_const
  --> K : HI (pm 41) (fun x => ∑ i, ∑ i_1, 1 * S1 orb (fun a y => DD (orb a) y (ee i)) i_1 x ^ 2) (∑ i, ↑(#(SG 41)) * ∑ i_1, ∫ (x : Space), 1 * (DD (orb i_1) x (ee i) * DD (orb i_1) x (ee i)) ∂rm)
  have R := sla2 orb c o (fun x => SK ‖x.1-x.2‖) (by fun_prop)
  --> R : HI (pm (40 + 1)) (fun x => ∑ i, ∑ j, SK ‖(x i, x (i.succAbove j)).1 - (x i, x (i.succAbove j)).2‖ * Sl orb x ^ 2) (↑(#(SG (40 + 1))) * ∫ (p : Space × Space), SK ‖p.1 - p.2‖ * ∑ i, ∑ j, pd orb i j p ∂rm.prod rm)
  have ss : Sm (Sl orb) := ContDiff.sum fun σ _ => contDiff_const.mul (contDiff_prod fun k _ => (s _).comp (contDiff_apply ℝ _ k))
  have n : HI (pm 41) (fun x => Sl orb x^2) #(SG 41) := ⟨pci (ss.continuous.pow 2),by
    --> ⊢ ∫ (x : Cf 41), (fun x => Sl orb x ^ 2) x ∂pm 41 = ↑(#(SG 41))
    simp [e,o _ _ Iff.rfl,integral_const_mul] at N;/-> N : 41 * ∫ (a : Cf 41), Sl orb a ^ 2 ∂pm 41 = ↑(#(SG 41)) * 41 -/ linarith only [N]⟩
  refine trial _ Up ss (by unfold Up;fun_prop) (Slp _) (fun x a b => ?_) (enup F) _ E SGp n.2 ?_
  --> x : Cf 41;  a : x ∈ closure (Om 41);  b : x ∉ Om 41  ⊢ Sl orb x = 0
  · simp only [Om,closure_pi_set,Set.mem_univ_pi,not_forall] at a b
    --> a : ∀ (i : Fin 41), x i ∈ closure region;  b : ∃ x_1, x x_1 ∉ region
    obtain ⟨i,b⟩ := b
    --> i : Fin 41;  b : x i ∉ region
    have r (y:Space) : y∈region↔∀ d:Fin 3,|y d| < LL d := by simp [region,Fin.forall_fin_succ,LL]
    obtain ⟨d,hd⟩ := not_forall.1 (mt (r _).2 b)
    --> d : Fin 3;  hd : ¬|(x i).ofLp d| < LL ↑d
    have : |x i d|≤LL d := closure_minimal (t:={y:Space | |y d|≤LL d}) (fun y h => ((r y).1 h d).le) (isClosed_le (by fun_prop) (by fun_prop)) (a i)
    have z (p) : bs p (x i)=0 := prod_eq_zero (mem_univ d) (f1z F d _ _ (this.antisymm (not_lt.1 hd)))
    exact sum_eq_zero fun σ _ => mul_eq_zero_of_right _ (prod_eq_zero (mem_univ i) (by simp [orb,lc,z]))
  --> ⊢ (∫ (x : Cf 41), 0.50004 * ∑ i, gi (Sl orb) i x + Up x * Sl orb x ^ 2 ∂pm 41) / ↑(#(SG 41)) < E
  have T := (((K.mul 0.50004).add (V.mul (-1))).add (R.mul 0.5001)).add (n.mul (408/4.228))
  rw [(T.cg (g:=fun x => 0.50004*∑ i,gi (Sl orb) i x+Up x*Sl orb x^2) (fun x => by
    --> x : Cf 41
    --> ⊢ … = 0.50004 * ∑ i, ∑ i_1, 1 * S1 orb (fun a y => DD (orb a) y (ee i)) i_1 x ^ 2 + -1 * ∑ i, Vn (x i) * S1 orb orb i x ^ 2 + 0.5001 * ∑ i, ∑ j, SK ‖(x i, x (i.succAbove j)).1 - (x i, x (i.succAbove j)).2‖ * Sl orb x ^ 2 + 408 / 4.228 * Sl orb x ^ 2
    simp only [gi,SlD orb s,e,one_mul,← sum_mul,Up];rw [sum_comm];ring) rfl).2,div_lt_iff₀ SGp]
  --> ⊢ 0.50004 * ∑ i, ↑(#(SG 41)) * ∑ i_1, ∫ (x : Space), 1 * (DD (orb i_1) x (ee i) * DD (orb i_1) x (ee i)) ∂rm + -1 * (↑(#(SG 41)) * ∑ i, ∫ (x : Space), Vn x * (orb i x * orb i x) ∂rm) + 0.5001 * (↑(#(SG (40 + 1))) * ∫ (p : Space × Space), SK ‖p.1 - p.2‖ * ∑ i, ∑ j, pd orb i j p ∂rm.prod rm) + 408 / 4.228 * ↑(#(SG 41)) < E * ↑(#(SG 41))
  have r := mul_le_mul_of_nonneg_left (rep2 F) (SGp (n:=41)).le
  --> r : ↑(#(SG 41)) * ∫ (x : Space × Space), SK ‖x.1 - x.2‖ * ∑ i, ∑ k, pd orb i k x ∂rm.prod rm ≤ ↑(#(SG 41)) * ∑ j ∈ range 42, kw j * Numerics.Rep j
  replace h := mul_lt_mul_of_pos_left h (SGp (n:=41))
  --> h : ↑(#(SG 41)) * (… + 408 / 4.228) < ↑(#(SG 41)) * E
  simp only [orb,lcd,k3 F,v3 F,Finset.sum_range] at h r ⊢
  --> h : ↑(#(SG 41)) * (0.50004 * ∑ i, ∑ i_1, ip (KK ↑i) (CC (↑i_1 % 21)) (CC (↑i_1 % 21)) - ∑ i, ip VV (CC (↑i % 21)) (CC (↑i % 21)) + 0.5001 * ∑ i, kw ↑i * Numerics.Rep ↑i + 408 / 4.228) < ↑(#(SG 41)) * E
  --> r : … ≤ ↑(#(SG 41)) * ∑ i, kw ↑i * Numerics.Rep ↑i
  --> ⊢ 0.50004 * ∑ x, ↑(#(SG 41)) * ∑ x_1, ip (KK ↑x) (CC (↑x_1 % 21)) (CC (↑x_1 % 21)) + -1 * (↑(#(SG 41)) * ∑ i, ip VV (CC (↑i % 21)) (CC (↑i % 21))) + … + 408 / 4.228 * ↑(#(SG 41)) < E * ↑(#(SG 41))
  rw [← mul_sum]
  --> ⊢ 0.50004 * (↑(#(SG 41)) * ∑ i, ∑ x, ip (KK ↑i) (CC (↑x % 21)) (CC (↑x % 21))) + … + … + 408 / 4.228 * ↑(#(SG 41)) < E * ↑(#(SG 41))
  linarith only [h,r]
end

lemma both (F:Facts) (ec:Ec≤0) (L U:ℝ) (l:L≤C0+41*mu-0.005-0.1*Real.log 42-0.2*LZ) (u:∃ f,(Sy 21).IsState f ∧ (Sy 21).energy f < U) : Claim L ∧ ¬Claim U := by
  obtain ⟨f,s,e⟩ := u
  --> f : (Fin 41 → Space) → ℝ;  s : (Sy 21).IsState f;  e : (Sy 21).energy f < U
  let S (up) := {Z | ∃ (n:ℕ) (ψ:Fin n→Cf 41→ℝ),(∀ a,(Sy up).IsState (ψ a)) ∧ (∀ a b,a≠b→∫ x,ψ a x*ψ b x=0) ∧ Z=∑ a,Real.exp (-(Sy up).energy (ψ a)/0.1)}
  have b (up) : ∀ z∈S up,z≤Real.exp (2*LZ-10*(C0+41*mu-0.0041)) := by rintro _ ⟨n,f,a,b,rfl⟩;/-> s : (Sy 21).IsState f✝;  e : (Sy 21).energy f✝ < U;  n : ℕ;  f : Fin n → Cf 41 → ℝ;  a : ∀ (a : Fin n), (Sy up).IsState (f a);  b : ∀ (a b : Fin n), a ≠ b → ∫ (x : Cf 41), f a x * f b x = 0  ⊢ ∑ a, Real.exp (-(Sy up).energy (f a) / 0.1) ≤ Real.exp (2 * LZ - 10 * (C0 + 41 * mu - 41e-4)) -/ exact zup F ec up n f a b
  have z (up) : 0∈S up := ⟨0,0,by simp⟩
  have lo : Real.exp (-(Sy 21).energy f/0.1)≤∑ up∈range 42,sSup (S up) := (le_csSup (s:=S 21) ⟨_,b 21⟩ ⟨1,fun _ => f,fun _ => s,fun a b h => (h (Subsingleton.elim _ _)).elim,by simp⟩).trans (single_le_sum (f:=fun up => sSup (S up)) (fun up _ => le_csSup ⟨_,b up⟩ (z up)) (by simp))
  have hi := Real.log_le_log ((Real.exp_pos _).trans_le lo) (sum_le_sum fun up _ => csSup_le ⟨_,z up⟩ (b up))
  --> hi : Real.log (∑ up ∈ range 42, sSup (S up)) ≤ Real.log (∑ i ∈ range 42, Real.exp (2 * LZ - 10 * (C0 + 41 * mu - 41e-4)))
  replace lo := Real.log_le_log (Real.exp_pos _) lo
  --> lo : Real.log (Real.exp (-(Sy 21).energy f / 0.1)) ≤ Real.log (∑ up ∈ range 42, sSup (S up))
  rw [Real.log_exp,div_le_iff₀ (by norm_num)] at lo
  --> lo : -(Sy 21).energy f ≤ Real.log (∑ up ∈ range 42, sSup (S up)) * 0.1
  rw [sum_const,card_range,nsmul_eq_mul,Real.log_mul (by simp) (by simp),Real.log_exp,Nat.cast_ofNat] at hi
  --> hi : Real.log (∑ up ∈ range 42, sSup (S up)) ≤ Real.log 42 + (2 * LZ - 10 * (C0 + 41 * mu - 41e-4))
  have q : quantity= -0.1*Real.log (∑ up∈range 42,sSup (S up)) := rfl
  unfold Claim;/-> ⊢ L ≤ quantity ∧ ¬U ≤ quantity -/ constructor <;> linarith
theorem main : Facts → Claim (-1587.858) ∧ ¬Claim (-1500.4147) :=
  fun F => both F F.2.2.2.2.2.2.2.2.2.2.2.2.2.1 _ _ F.2.2.2.2.2.2.2.2.2.2.2.1 (upper F _ F.2.2.2.2.2.2.2.2.2.2.2.2.1)
```
